# BeHO far from a surface: bounds proved in Lean

## Problem

I want rigorous lower and upper bounds on the energy of interaction between a distant surface and the radical BeHO (SMILES [BeH][O]), in hartree. A perfect conductor fills the half-space z ≤ 0, where the wave function vanishes, and the lowest nucleus is at z = 15 bohr. Each charge q has an instantaneous mirror image of charge −q, and the energy includes half of the Coulomb energy between all the charges and all the images. The interaction is the lowest energy with the surface minus that without it. Otherwise the Hamiltonian is the nonrelativistic Coulomb one, with fixed point nuclei, and the energy includes their repulsion. The Lean file below gives their positions in bohr.

## Result

The exact value is between -6.764 and 9.8991.

## The claim in Lean 4

```lean
import Mathlib

open MeasureTheory

abbrev Space := EuclideanSpace ℝ (Fin 3)

/-- `N` quantum particles: their masses, their potential energy, and a condition on their wave function. -/
structure Particles (N : ℕ) where
  mass : Fin N → ℝ
  potential : (Fin N → Space) → ℝ
  Allowed : ((Fin N → Space) → ℝ) → Prop

def Particles.IsState {N : ℕ} (S : Particles N) (ψ : (Fin N → Space) → ℝ) : Prop :=
  ContDiff ℝ (⊤ : ℕ∞) ψ ∧ HasCompactSupport ψ ∧ S.Allowed ψ ∧ ∫ x, ψ x ^ 2 = 1

noncomputable def kinetic {N : ℕ} (mass : Fin N → ℝ) (ψ : (Fin N → Space) → ℝ)
    (x : Fin N → Space) : ℝ :=
  ∑ i, ∑ k, fderiv ℝ ψ x (Pi.single i (EuclideanSpace.single k 1)) ^ 2 / (2 * mass i)

noncomputable def Particles.energy {N : ℕ} (S : Particles N) (ψ : (Fin N → Space) → ℝ) : ℝ :=
  ∫ x, (kinetic S.mass ψ x + S.potential x * ψ x ^ 2)

noncomputable def Particles.groundEnergy {N : ℕ} (S : Particles N) : ℝ :=
  sInf (S.energy '' {ψ | S.IsState ψ})

/-- The Pauli principle for electrons, of which the first `up` have spin up and the rest spin down. -/
def Pauli {N : ℕ} (up : ℕ) (ψ : (Fin N → Space) → ℝ) : Prop :=
  ∀ i j : Fin N, i ≠ j → (i.val < up ↔ j.val < up) → ∀ x, ψ (x ∘ Equiv.swap i j) = -ψ x

/-- The Coulomb energy of electrons at `x`, among nuclei given as (charge, position). -/
noncomputable def coulomb {N : ℕ} (nuclei : List (ℝ × Space)) (x : Fin N → Space) : ℝ :=
  ∑ i, ((∑ j ∈ Finset.Iio i, 1 / ‖x i - x j‖) - (nuclei.map fun n => n.1 / ‖x i - n.2‖).sum)

/-- The Coulomb repulsion of the nuclei, with each pair counted once. -/
noncomputable def nuclearRepulsion : List (ℝ × Space) → ℝ
  | [] => 0
  | n :: rest => (rest.map fun m => n.1 * m.1 / ‖n.2 - m.2‖).sum + nuclearRepulsion rest

/-- `N` electrons, `up` of them with spin up, among fixed nuclei. -/
noncomputable def molecule (N up : ℕ) (nuclei : List (ℝ × Space)) : Particles N where
  mass _ := 1
  potential x := coulomb nuclei x + nuclearRepulsion nuclei
  Allowed := Pauli up

/-- The same particles, with a further condition on their wave function. -/
def Particles.restrict {N : ℕ} (S : Particles N) (P : ((Fin N → Space) → ℝ) → Prop) : Particles N :=
  { S with Allowed := fun ψ => S.Allowed ψ ∧ P ψ }

/-- The same particles, with `V` added to their potential energy. -/
def Particles.perturb {N : ℕ} (S : Particles N) (V : (Fin N → Space) → ℝ) : Particles N :=
  { S with potential := fun x => S.potential x + V x }

/-- The energy levels, by the min-max principle. They are counted from 0, with multiplicity. -/
noncomputable def Particles.level {N : ℕ} (S : Particles N) (k : ℕ) : ℝ :=
  sInf {E | ∃ ψ : Fin (k + 1) → (Fin N → Space) → ℝ, ∀ c : Fin (k + 1) → ℝ, ∑ a, c a ^ 2 = 1 →
    S.IsState (∑ a, c a • ψ a) ∧ S.energy (∑ a, c a • ψ a) ≤ E}

noncomputable def mean {N : ℕ} (f ψ : (Fin N → Space) → ℝ) : ℝ :=
  ∫ x, f x * ψ x ^ 2

/-- The value of `A` in the ground state, or its least value if there are several: the lower limit of
`A ψ` as the energy of `ψ` tends to the lowest. -/
noncomputable def Particles.groundValue {N : ℕ} (S : Particles N) (A : ((Fin N → Space) → ℝ) → ℝ) : ℝ :=
  sSup {a | ∃ ε > 0, ∀ ψ, S.IsState ψ → S.energy ψ ≤ S.groundEnergy + ε → a ≤ A ψ}

/-- The same particles, kept inside `region` by a hard wall. -/
def Particles.confine {N : ℕ} (S : Particles N) (region : Set Space) : Particles N :=
  S.restrict fun ψ => ∀ x, ψ x ≠ 0 → ∀ i, x i ∈ region

/-- The energy of the nuclei, and of electrons at `x`, with their images in a conductor that fills z ≤ 0. -/
noncomputable def imageEnergy {N : ℕ} (nuclei : List (ℝ × Space)) (x : Fin N → Space) : ℝ :=
  let charges : List (ℝ × Space) := nuclei ++ List.ofFn fun i => (-1, x i)
  (charges.map fun a =>
    (charges.map fun b => a.1 * -b.1 / ‖a.2 - !₂[b.2 0, b.2 1, -b.2 2]‖).sum).sum / 2

/-- `molecule` above a surface that its electrons can't enter. The images are `κ` times a conductor's. -/
noncomputable def aboveSurface (κ : ℝ) (N up : ℕ) (nuclei : List (ℝ × Space)) : Particles N :=
  ((molecule N up nuclei).perturb fun x => κ * imageEnergy nuclei x).confine {r | 0 < r 2}

noncomputable def nuclei : List (ℝ × Space) :=
  [(4, !₂[1.533, 0, 15]), (8, !₂[-1.27, 0, 15]), (1, !₂[4.026, 0, 15])]

noncomputable def quantity : ℝ :=
  (aboveSurface 1 13 7 nuclei).groundEnergy - (molecule 13 7 nuclei).groundEnergy

def Claim (bound : ℝ) : Prop :=
  bound ≤ quantity
```

No numerical facts are assumed, so `Facts` below is just `True`.

## Proof

Comments that start with `-->` or `/->` are Lean's own output: what is new in the first goal and its hypotheses before the next tactic, apart from very long entries. In them, … is a subterm that hasn't changed since that goal or hypothesis was last shown.

```lean
set_option maxHeartbeats 1500000
noncomputable section
open Finset
abbrev X := Fin 13 → Space
abbrev B := Fin 13 → Bool
def Good (f:X→ℝ) := ContDiff ℝ (⊤:ℕ∞) f ∧ HasCompactSupport f
def ev (i:Fin 13) (k:Fin 3) : X := Pi.single i (EuclideanSpace.single k 1)
def T (f:X→ℝ) (i:Fin 13) (x:X) := ∑ k, fderiv ℝ f x (ev i k)^2/2
lemma T0 (f i x) : 0 ≤ T f i x := by unfold T; /-> ⊢ 0 ≤ ∑ k, (fderiv ℝ f x) (ev i k) ^ 2 / 2 -/ positivity
lemma Good.d {f} (h:Good f) (x) : HasFDerivAt f (fderiv ℝ f x) x := (h.1.differentiable (by simp) x).hasFDerivAt
lemma sqc {f:X→ℝ} (h:HasCompactSupport f) : HasCompactSupport fun x=>f x^2 :=
  h.comp_left (g:=fun x:ℝ=>x^2) (by simp)
lemma Good.i {f} (h:Good f) : Integrable fun x=>f x^2 :=
  (h.1.continuous.pow 2).integrable_of_hasCompactSupport (sqc h.2)
lemma Good.c {f} (h:Good f) (v) : Continuous fun x=>fderiv ℝ f x v :=
  (h.1.continuous_fderiv (by simp)).clm_apply continuous_const
lemma Good.t {f} (h:Good f) (i) : Integrable (T f i) :=
  integrable_finset_sum _ fun k _=>(((h.c _).pow 2).integrable_of_hasCompactSupport (sqc (h.2.fderiv_apply ℝ _))).div_const _
def LI (V:X→ℝ) := ∀ f, Good f → Integrable fun x=>V x*f x^2
lemma LI.add {V W} (h:LI V) (g:LI W) : LI fun x=>V x+W x := fun f a=>by
  --> ⊢ Integrable (fun x => (fun x => V x + W x) x * f x ^ 2) volume
  simp only [add_mul]; /-> ⊢ Integrable (fun x => V x * f x ^ 2 + W x * f x ^ 2) volume -/ exact (h f a).add (g f a)
lemma LI.mul {V} (h:LI V) (c:ℝ) : LI fun x=>c*V x := fun f a=>by
  --> ⊢ Integrable (fun x => (fun x => c * V x) x * f x ^ 2) volume
  simp only [mul_assoc]; /-> ⊢ Integrable (fun x => c * (V x * f x ^ 2)) volume -/ exact (h f a).const_mul c
lemma LI.sum {V:Fin 13→X→ℝ} (h:∀i,LI (V i)) : LI fun x=>∑i,V i x := fun f a=>by
  --> ⊢ Integrable (fun x => (fun x => ∑ i, V i x) x * f x ^ 2) volume
  simp only [sum_mul]; /-> ⊢ Integrable (fun x => ∑ i, V i x * f x ^ 2) volume -/ exact integrable_finset_sum _ fun i _=>h i f a
lemma li0 : LocallyIntegrable (fun x:Space=>1/‖x‖) := by
  apply locallyIntegrable_of_norm_le_rpow (C:=1) (α:=1)
  all_goals first | (simp [Real.rpow_neg_one]; done) | exact Measurable.aestronglyMeasurable (by fun_prop)
lemma li1 (i:Fin 13) (c:(Fin 12→Space)→Space) (hc:Continuous c) : LI fun x=>1/‖x i-c (fun j=>x (i.succAbove j))‖ := by
  intro f h
  --> f : X → ℝ;  h : Good f
  --> ⊢ Integrable (fun x => (fun x => 1 / ‖x i - c fun j => x (i.succAbove j)‖) x * f x ^ 2) volume
  let p : X→(Fin 12→Space)×Space := fun x=>(fun j=>x (i.succAbove j),x i-c (fun j=>x (i.succAbove j)))
  have pc : Continuous p := by fun_prop
  have m1 := (MeasurePreserving.id (volume:Measure (Fin 12→Space))).skew_product (g:=fun a (b:Space)=>b-c a) (μc:=volume) (μd:=volume) (Continuous.measurable (by fun_prop)) (ae_of_all _ fun a=>(measurePreserving_sub_right volume (c a)).map_eq)
  --> m1 : MeasurePreserving (fun p => (id p.1, p.2 - c p.1)) (volume.prod volume) (volume.prod volume)
  have m : MeasurePreserving p volume (volume.prod volume) := m1.comp (Measure.measurePreserving_swap.comp (volume_preserving_piFinSuccAbove (fun _=>Space) i))
  have a : IntegrableOn (fun _=>(1:ℝ)) _ volume := continuous_const.continuousOn.integrableOn_compact (IsCompact.image h.2 pc.fst)
  --> a : IntegrableOn (fun x => 1) ((fun x => (p x).1) '' tsupport f) volume
  have b := Integrable.mul_prod a (li0.integrableOn_isCompact (IsCompact.image h.2 pc.snd))
  --> b : Integrable (fun z => 1 * (1 / ‖z.2‖)) ((volume.restrict ((fun x => (p x).1) '' tsupport f)).prod (volume.restrict ((fun x => (p x).2) '' tsupport f)))
  rw [Measure.prod_restrict] at b
  --> b : Integrable (fun z => 1 * (1 / ‖z.2‖)) ((volume.prod volume).restrict (((fun x => (p x).1) '' tsupport f) ×ˢ ((fun x => (p x).2) '' tsupport f)))
  have d := (m.restrict_preimage ((IsCompact.image h.2 pc.fst).measurableSet.prod (IsCompact.image h.2 pc.snd).measurableSet)).integrable_comp_of_integrable b
  --> d : Integrable ((fun z => 1 * (1 / ‖z.2‖)) ∘ p) (volume.restrict (p ⁻¹' ((fun x => (p x).1) '' tsupport f) ×ˢ ((fun x => (p x).2) '' tsupport f)))
  simp only [one_mul] at d
  --> d : Integrable ((fun z => 1 / ‖z.2‖) ∘ p) …
  have e := (IntegrableOn.mono_set d (s:=tsupport f) (fun x hx=>⟨⟨x,hx,rfl⟩,⟨x,hx,rfl⟩⟩)).mul_continuousOn (h.1.continuous.pow 2).continuousOn h.2
  --> e : IntegrableOn (fun x => ((fun z => 1 / ‖z.2‖) ∘ p) x * (f ^ 2) x) (tsupport f) volume
  exact e.integrable_of_forall_notMem_eq_zero fun x hx=>by simp [image_eq_zero_of_notMem_tsupport hx]
def r (x y:Space) := 1/‖x-y‖
lemma r0 (x y) : 0 ≤ r x y := by unfold r; positivity
lemma rs (x y) : r x y=r y x := by simp [r,norm_sub_rev]
@[simp] lemma rr (x) : r x x=0 := by simp [r]
lemma li2 (i c) : LI fun x=>r (x i) c := li1 i (fun _=>c) continuous_const
lemma li3 (i j) : LI fun x=>r (x i) (x j) := by
  by_cases h:j=i
  --> h : j = i
  · simp [h,LI]
  --> h : ¬j = i
  obtain ⟨k,rfl⟩ := Fin.exists_succAbove_eq h
  --> k : Fin 12;  h : ¬i.succAbove k = i  ⊢ LI fun x => r (x i) (x (i.succAbove k))
  exact li1 i (fun y=>y k) (by fun_prop)
def U (a:Space→ℝ) (w:Fin 13→ℝ) (x:X) := ∑i,(w i*a (x i)+∑j,w i*w j/2*r (x i) (x j))
def en (a:Space→ℝ) (w:Fin 13→ℝ) (f:X→ℝ) (x:X) := ∑i,w i*T f i x+U a w x*f x^2
def LA (a:Space→ℝ) := ∀i,LI fun x=>a (x i)
lemma Good.e {f a} (h:Good f) (ha:LA a) (w) : Integrable (en a w f) :=
  (integrable_finset_sum _ fun i _=>(h.t i).const_mul _).add (LI.sum (fun i=>((ha i).mul _).add (LI.sum fun j=>(li3 i j).mul _)) f h)
def wt (b:Bool) : ℝ := if b then 1 else 0
def sc (t:ℝ) (b:Bool) : ℝ := if b then 1 else t
def am (M t:ℝ) (b:Bool) (y:Space) : Space := sc t b•y-(if b then 0 else EuclideanSpace.single 2 (2*M+1))
def A (M t:ℝ) (I:B) (y:X) : X := fun i=>am M t (I i) (y i)
def AL (t:ℝ) (I:B) : X→ₗ[ℝ]X := LinearMap.pi fun i=>(sc t (I i)•LinearMap.id).comp (LinearMap.proj i)
lemma Ae (M t I) : ∃d,A M t I=fun y=>AL t I y-d := ⟨fun i=>if I i then 0 else EuclideanSpace.single 2 (2*M+1),rfl⟩
def J (t:ℝ) (I:B) := ∏i,sc t (I i)^3
lemma J0 {t} (h:0<t) (I) : 0<J t I := prod_pos fun i _=>by unfold sc; /-> ⊢ 0 < (if I i = true then 1 else t) ^ 3 -/ split <;> positivity
lemma cv (M) {t} (h:0<t) (I) {f:X→ℝ} (hf:Integrable f) : Integrable (fun y=>J t I*f (A M t I y)) ∧ ∫y,J t I*f (A M t I y)=∫x,f x := by
  obtain ⟨d,e⟩ := Ae M t I
  --> d : X;  e : A M t I = fun y => (AL t I) y - d
  have j := J0 h I
  --> j : 0 < J t I
  have dt : (AL t I).det=J t I := by unfold AL; rw [LinearMap.det_pi]; /-> ⊢ ∏ i, LinearMap.det (sc t (I i) • LinearMap.id) = J t I -/ simp [J]
  have m := Measure.map_linearMap_addHaar_eq_smul_addHaar (volume:Measure X) (f:=AL t I) (by rw [dt]; /-> ⊢ J t I ≠ 0 -/ exact j.ne')
  --> m : Measure.map (⇑(AL t I)) volume = ENNReal.ofReal |(LinearMap.det (AL t I))⁻¹| • volume
  have g : Integrable (fun x=>f (x-d)) (Measure.map (AL t I) volume) := by
    rw [m]; /-> ⊢ Integrable (fun x => f (x - d)) (ENNReal.ofReal |(LinearMap.det (AL t I))⁻¹| • volume) -/ exact (hf.comp_sub_right d).smul_measure ENNReal.ofReal_ne_top
  have c := (AL t I).continuous_of_finiteDimensional.measurable
  --> c : Measurable ⇑(AL t I)
  rw [e]
  --> ⊢ Integrable (fun y => J t I * f ((fun y => (AL t I) y - d) y)) volume ∧ ∫ (y : X), J t I * f ((fun y => (AL t I) y - d) y) = ∫ (x : X), f x
  refine ⟨(g.comp_measurable c).const_mul _,?_⟩
  --> ⊢ ∫ (y : X), J t I * f ((fun y => (AL t I) y - d) y) = ∫ (x : X), f x
  rw [integral_const_mul,←integral_map c.aemeasurable g.1,m,integral_smul_measure,integral_sub_right_eq_self,dt]
  --> ⊢ J t I * (ENNReal.ofReal |(J t I)⁻¹|).toReal • ∫ (x : X), f x ∂volume = ∫ (x : X), f x
  simp [abs_of_pos j,j.le,j.ne']
lemma cvs (M) {t} (h:0<t) {f:B→X→ℝ} (hf:∀I,Integrable (f I)) : Integrable (fun y=>∑I,J t I*f I (A M t I y)) ∧ ∫y,∑I,J t I*f I (A M t I y)=∑I,∫x,f I x := by
  refine ⟨integrable_finset_sum _ fun I _=>(cv M h I (hf I)).1,?_⟩
  --> ⊢ ∫ (y : X), ∑ I, J t I * f I (A M t I y) = ∑ I, ∫ (x : X), f I x
  rw [integral_finset_sum _ fun I _=>(cv M h I (hf I)).1]
  --> ⊢ ∑ i, ∫ (a : X), J t i * f i (A M t i a) = ∑ I, ∫ (x : X), f I x
  exact sum_congr rfl fun I _=>(cv M h I (hf I)).2
lemma zn (x:Space) : |x 2| ≤ ‖x‖ := PiLp.norm_apply_le x 2
lemma far {M t y} (h:‖am M t false y‖ ≤ M) : M+1 ≤ t*y 2 := by
  have := (abs_le.1 ((zn _).trans h)).1
  --> this : -M ≤ (am M t false y).ofLp 2
  simp [am,sc] at this; /-> this : 2 * M + 1 ≤ t * y.ofLp 2 + M -/ linarith
lemma sep {M t x y} (h0:0<t) (h1:t ≤ 1) (h:‖am M t false x‖ ≤ M) (g:‖am M t true y‖ ≤ M) : 1 ≤ t*‖x-y‖ := by
  have a := far h
  --> a : M + 1 ≤ t * x.ofLp 2
  have m := (norm_nonneg _).trans h
  --> m : 0 ≤ M
  have b := (abs_le.1 ((zn _).trans g)).2
  --> b : (am M t true y).ofLp 2 ≤ M
  have c := (abs_le.1 (zn (x-y))).2
  --> c : (x - y).ofLp 2 ≤ ‖x - y‖
  simp [am,sc] at b c; /-> b : y.ofLp 2 ≤ M;  c : x.ofLp 2 ≤ ‖x - y‖ + y.ofLp 2 -/ nlinarith
lemma pairb {M t x y b c} (h0:0<t) (h1:t ≤ 1) (h:‖am M t b x‖ ≤ M) (g:‖am M t c y‖ ≤ M) : r x y ≤ (wt b*wt c+t)*r (am M t b x) (am M t c y)+t := by
  have p := mul_nonneg h0.le (r0 (am M t b x) (am M t c y))
  --> p : 0 ≤ t * r (am M t b x) (am M t c y)
  have q (x y:Space) (h:1 ≤ t*‖x-y‖) : r x y ≤ t := div_le_of_le_mul₀ (norm_nonneg _) h0.le h
  cases b <;> cases c <;> simp [wt]
  --> h : ‖am M t false x‖ ≤ M;  g : ‖am M t false y‖ ≤ M;  p : 0 ≤ t * r (am M t false x) (am M t false y)
  --> ⊢ r x y ≤ t * r (am M t false x) (am M t false y) + t
  · have : t*r (am M t false x) (am M t false y)=r x y := by
      simp [r,am,sc,←smul_sub,norm_smul,abs_of_pos h0]; /-> ⊢ t * (‖x - y‖⁻¹ * t⁻¹) = ‖x - y‖⁻¹ -/ field_simp
    linarith
  --> h : ‖am M t false x‖ ≤ M;  g : ‖am M t true y‖ ≤ M;  p : 0 ≤ t * r (am M t false x) (am M t true y)
  --> ⊢ r x y ≤ t * r (am M t false x) (am M t true y) + t
  · linarith [q _ _ (sep h0 h1 h g)]
  --> h : ‖am M t true x‖ ≤ M;  g : ‖am M t false y‖ ≤ M;  p : 0 ≤ t * r (am M t true x) (am M t false y)
  --> ⊢ r x y ≤ t * r (am M t true x) (am M t false y) + t
  · linarith [q _ _ (sep h0 h1 g h),rs x y]
  --> h : ‖am M t true x‖ ≤ M;  g : ‖am M t true y‖ ≤ M;  p : 0 ≤ t * r (am M t true x) (am M t true y)
  --> ⊢ r x y ≤ (1 + t) * r (am M t true x) (am M t true y) + t
  · simp [am,sc] at p ⊢; /-> p : 0 ≤ t * r x y  ⊢ r x y ≤ (1 + t) * r x y + t -/ linarith
def Up (f:X→ℝ) := ∀x,f x≠0→∀i,0<x i 2
def Bd (p:Prop) (a:Space→ℝ) (E:ℝ) := ∀f,Good f→Pauli 7 f→(p→Up f)→∫x,f x^2=1→E ≤ ∫x,en a 1 f x
lemma move {p a E} (ha:LA a) (hb:∀y:Space,0<y 2→a y ≤ 13/y 2) (H:Bd p a E)
    (f:B→X→ℝ) (hf:∀I,Good (f I)) (M:ℝ) (hM:∀I,∀x∈tsupport (f I),∀i,‖x i‖ ≤ M)
    (hp:∀i j:Fin 13,i≠j→(i.val<7↔j.val<7)→∀(I:B) (x:X),f (I∘Equiv.swap i j) (x∘Equiv.swap i j)= -f I x)
    (hu:∀I x,f I x≠0→∀i,I i=true→0<x i 2) (hn:∑I,∫x,f I x^2=1) :
    E ≤ ∑I,∫x,en a (fun i=>wt (I i)) (f I) x := by
  have lc : LA fun _=>20 := fun i f h=>h.i.const_mul _
  --> lc : LA fun x => 20
  suffices h:∀t∈Set.Ioo (0:ℝ) 1,E ≤ (∑I,∫x,en a (fun i=>wt (I i)) (f I) x)+t*∑I,∫x,en (fun _=>20) 1 (f I) x by
    --> h : ∀ t ∈ Set.Ioo 0 1, E ≤ (∑ I, ∫ (x : X), en a (fun i => wt (I i)) (f I) x) + t * ∑ I, ∫ (x : X), en (fun x => 20) 1 (f I) x
    have k (b c:ℝ) (h:∀t∈Set.Ioo (0:ℝ) 1,E ≤ b+t*c) : E ≤ b := by
      simpa using le_on_closure h (by fun_prop) (by fun_prop) (x:=0) (by simp)
    exact k _ _ h
  --> ⊢ ∀ t ∈ Set.Ioo 0 1, E ≤ (∑ I, …) + t * ∑ I, ∫ (x : X), en (fun x => 20) 1 (f I) x
  rintro t ⟨t0,t1⟩
  --> t : ℝ;  t0 : 0 < t;  t1 : t < 1
  let g (I:B) (y:X) := √(J t I)*f I (A M t I y)
  have gg (I) : Good (g I) := by
    obtain ⟨d,e⟩ := Ae M t I
    --> d : X;  e : A M t I = fun y => (AL t I) y - d
    simp only [g,e]
    --> ⊢ Good fun y => √(J t I) * f I ((AL t I) y - d)
    refine ⟨contDiff_const.mul ((hf I).1.comp ((AL t I).toContinuousLinearMap.contDiff.sub contDiff_const)),HasCompactSupport.mul_left ?_⟩
    --> ⊢ HasCompactSupport fun y => f I ((AL t I) y - d)
    refine ((hf I).2.comp_homeomorph (Homeomorph.subRight d)).comp_isClosedEmbedding (LinearMap.isClosedEmbedding_of_injective (f:=AL t I) (LinearMap.ker_eq_bot.2 fun x y h=>funext fun i=>?_))
    --> x y : X;  h : (AL t I) x = (AL t I) y;  i : Fin 13  ⊢ x i = y i
    exact smul_right_injective Space (show sc t (I i)≠0 by unfold sc; split <;> positivity) (congrFun h i)
  let F (y:X) := ∑I,g I y
  have gF : Good F := ⟨ContDiff.sum fun I _=>(gg I).1,by
    --> ⊢ HasCompactSupport F
    have := Finset.sum_induction (s:=univ) g HasCompactSupport (fun _ _=>HasCompactSupport.add) HasCompactSupport.zero fun I _=>(gg I).2
    --> this : HasCompactSupport (∑ x, g x)
    rwa [Finset.sum_fn] at this⟩
  have dF (y i k) : fderiv ℝ F y (ev i k)=∑I,√(J t I)*(sc t (I i)*fderiv ℝ (f I) (A M t I y) (ev i k)) := by
    have d (I) : HasFDerivAt (A M t I) (AL t I).toContinuousLinearMap y := by
      obtain ⟨d,e⟩ := Ae M t I
      --> d : X;  e : A M t I = fun y => (AL t I) y - d
      rw [e]; /-> ⊢ HasFDerivAt (fun y => (AL t I) y - d) (LinearMap.toContinuousLinearMap (AL t I)) y -/ exact (AL t I).toContinuousLinearMap.hasFDerivAt.sub_const d
    have e : HasFDerivAt F _ y := HasFDerivAt.fun_sum (u:=univ) fun I _=>(((hf I).d _).comp y (d I)).const_mul √(J t I)
    --> e : HasFDerivAt F (∑ i, √(J t i) • fderiv ℝ (f i) (A M t i y) ∘SL LinearMap.toContinuousLinearMap (AL t i)) y
    rw [e.fderiv,ContinuousLinearMap.sum_apply]
    --> ⊢ ∑ i_1, (√(J t i_1) • fderiv ℝ (f i_1) (A M t i_1 y) ∘SL LinearMap.toContinuousLinearMap (AL t i_1)) (ev i k) = …
    refine sum_congr rfl fun I _=>?_
    --> I : B;  x✝ : I ∈ univ
    --> ⊢ (√(J t I) • fderiv ℝ (f I) (A M t I y) ∘SL LinearMap.toContinuousLinearMap (AL t I)) (ev i k) = …
    have : AL t I (ev i k)=sc t (I i)•ev i k := by
      funext j; /-> j : Fin 13  ⊢ (AL t I) (ev i k) j = (sc t (I i) • ev i k) j -/ by_cases h:j=i <;> simp [AL,ev,h]
    simp [this]
  have key (y) : F y^2=∑I,J t I*f I (A M t I y)^2 ∧ en a 1 F y ≤ ∑I,J t I*(en a (fun i=>wt (I i)) (f I) (A M t I y)+t*en (fun _=>20) 1 (f I) (A M t I y)) := by
    have z (I) (h:A M t I y∉tsupport (f I)) : f I (A M t I y)=0 ∧ fderiv ℝ (f I) (A M t I y)=0 := ⟨image_eq_zero_of_notMem_tsupport h,fderiv_of_notMem_tsupport ℝ h⟩
    by_cases h:∀I,A M t I y∉tsupport (f I)
    --> h : ∀ (I : B), A M t I y ∉ tsupport (f I)
    · simp only [en,T,dF]; /-> ⊢ … ∧ ∑ x, 1 x * ∑ x_1, (∑ I, √(J t I) * (sc t (I x) * (fderiv ℝ (f I) (A M t I y)) (ev x x_1))) ^ 2 / 2 + U a 1 y * F y ^ 2 ≤ ∑ I, J t I * (∑ i, wt (I i) * ∑ k, (fderiv ℝ (f I) (A M t I y)) (ev i k) ^ 2 / 2 + U a (fun i => wt (I i)) (A M t I y) * f I (A M t I y) ^ 2 + t * (∑ i, 1 i * ∑ k, (fderiv ℝ (f I) (A M t I y)) (ev i k) ^ 2 / 2 + U (fun x => 20) 1 (A M t I y) * f I (A M t I y) ^ 2)) -/ simp [F,g,fun I=>(z I (h I)).1,fun I=>(z I (h I)).2]
    --> h : ¬∀ (I : B), A M t I y ∉ tsupport (f I)
    push Not at h
    --> h : ∃ I, A M t I y ∈ tsupport (f I)
    obtain ⟨I,h⟩ := h
    --> I : B;  h : A M t I y ∈ tsupport (f I)
    have m : ∀i,‖am M t (I i) (y i)‖ ≤ M := hM I _ h
    have o (K) (n:K≠I) := z K fun k=>n (funext fun i=>by
      --> K : B;  n : K ≠ I;  k : A M t K y ∈ tsupport (f K);  i : Fin 13  ⊢ K i = I i
      have a := m i
      --> ha : LA a✝;  hb : ∀ (y : Space), 0 < y.ofLp 2 → a✝ y ≤ 13 / y.ofLp 2;  H : Bd p a✝ E
      --> a : ‖am M t (I i) (y i)‖ ≤ M
      have b : ‖am M t (K i) (y i)‖ ≤ M := hM K _ k i
      have c := @sep M t (y i) (y i) t0 t1.le
      --> c : ‖am M t false (y i)‖ ≤ M → ‖am M t true (y i)‖ ≤ M → 1 ≤ t * ‖y i - y i‖
      simp only [sub_self,norm_zero,mul_zero] at c
      --> c : ‖am M t false (y i)‖ ≤ M → ‖am M t true (y i)‖ ≤ M → 1 ≤ 0
      revert a b; /-> a : Space → ℝ;  ha : LA a;  hb : ∀ (y : Space), 0 < y.ofLp 2 → a y ≤ 13 / y.ofLp 2;  H : Bd p a E  ⊢ ‖am M t (I i) (y i)‖ ≤ M → ‖am M t (K i) (y i)‖ ≤ M → K i = I i -/ cases I i <;> cases K i <;> intro a b <;> first | rfl | linarith [c a b] | linarith [c b a])
    --> o : ∀ (K : B), K ≠ I → f K (A M t K y) = 0 ∧ fderiv ℝ (f K) (A M t K y) = 0
    have e : F y^2=J t I*f I (A M t I y)^2 := by
      simp only [F]; rw [Fintype.sum_eq_single I fun K n=>by simp [g,o K n]]
      --> ⊢ g I y ^ 2 = J t I * f I (A M t I y) ^ 2
      simp only [g,mul_pow,Real.sq_sqrt (J0 t0 I).le]
    have d (i) : T F i y=J t I*(sc t (I i)^2*T (f I) i (A M t I y)) := by
      simp only [T,mul_sum]; refine sum_congr rfl fun k _=>?_
      --> k : Fin 3;  x✝ : k ∈ univ
      --> ⊢ (fderiv ℝ F y) (ev i k) ^ 2 / 2 = J t I * (sc t (I i) ^ 2 * ((fderiv ℝ (f I) (A M t I y)) (ev i k) ^ 2 / 2))
      rw [dF,Fintype.sum_eq_single I fun K n=>by simp [o K n],mul_pow,Real.sq_sqrt (J0 t0 I).le]; /-> ⊢ J t I * (sc t (I i) * …) ^ 2 / 2 = J t I * (sc t (I i) ^ 2 * ((fderiv ℝ (f I) (A M t I y)) (ev i k) ^ 2 / 2)) -/ ring
    constructor
    --> ⊢ F y ^ 2 = ∑ I, J t I * f I (A M t I y) ^ 2
    · rwa [Fintype.sum_eq_single I fun K n=>by simp [o K n]]
    --> ⊢ en a 1 F y ≤ ∑ I, J t I * (en a (fun i => wt (I i)) (f I) (A M t I y) + t * en (fun x => 20) 1 (f I) (A M t I y))
    rw [Fintype.sum_eq_single I fun K n=>by simp [en,T,o K n]]
    --> ⊢ en a 1 F y ≤ J t I * (en a (fun i => wt (I i)) (f I) (A M t I y) + t * en (fun x => 20) 1 (f I) (A M t I y))
    have u : U a 1 y ≤ U a (fun i=>wt (I i)) (A M t I y)+t*U (fun _=>20) 1 (A M t I y) := by
      unfold U; rw [mul_sum,←sum_add_distrib]; refine sum_le_sum fun i _=>?_
      --> i : Fin 13;  x✝ : i ∈ univ
      --> ⊢ 1 i * a (y i) + ∑ j, 1 i * 1 j / 2 * r (y i) (y j) ≤ (fun i => wt (I i)) i * a (A M t I y i) + ∑ j, (fun i => wt (I i)) i * (fun i => wt (I i)) j / 2 * r (A M t I y i) (A M t I y j) + t * (1 i * (fun x => 20) (A M t I y i) + ∑ j, 1 i * 1 j / 2 * r (A M t I y i) (A M t I y j))
      have b : a (y i) ≤ wt (I i)*a (am M t (I i) (y i))+13*t := by
        have k := m i
        --> k : ‖am M t (I i) (y i)‖ ≤ M
        revert k; cases I i <;> intro k
        --> k : ‖am M t false (y i)‖ ≤ M  ⊢ a (y i) ≤ wt false * a (am M t false (y i)) + 13 * t
        · have := far k
          --> this : M + 1 ≤ t * (y i).ofLp 2
          have := (norm_nonneg _).trans k
          --> this : 0 ≤ M
          have p : 0<y i 2 := by nlinarith
          simp [wt]; refine (hb _ p).trans ?_; rw [div_le_iff₀ p]; /-> ⊢ 13 ≤ 13 * t * (y i).ofLp 2 -/ linarith
        --> k : ‖am M t true (y i)‖ ≤ M  ⊢ a (y i) ≤ wt true * a (am M t true (y i)) + 13 * t
        · simp [wt,am,sc,t0.le]
      have c : ∑j,1/2*r (y i) (y j) ≤ ∑j,(wt (I i)*wt (I j)/2*r (A M t I y i) (A M t I y j)+t*(1/2*r (A M t I y i) (A M t I y j))+t/2) := sum_le_sum fun j _=>by
        --> j : Fin 13;  x✝ : j ∈ univ
        --> ⊢ 1 / 2 * r (y i) (y j) ≤ wt (I i) * wt (I j) / 2 * r (A M t I y i) (A M t I y j) + t * (1 / 2 * r (A M t I y i) (A M t I y j)) + t / 2
        unfold A; /-> ⊢ 1 / 2 * r (y i) (y j) ≤ wt (I i) * wt (I j) / 2 * r (am M t (I i) (y i)) (am M t (I j) (y j)) + t * (1 / 2 * r (am M t (I i) (y i)) (am M t (I j) (y j))) + t / 2 -/ linarith [pairb t0 t1.le (m i) (m j)]
      simp [sum_add_distrib,←mul_sum,A] at c ⊢; linarith
    --> u : U a 1 y ≤ U a (fun i => wt (I i)) (A M t I y) + t * U (fun x => 20) 1 (A M t I y)
    have k : ∑i,sc t (I i)^2*T (f I) i (A M t I y) ≤ ∑i,(wt (I i)+t)*T (f I) i (A M t I y) := sum_le_sum fun i _=>mul_le_mul_of_nonneg_right (by cases I i <;> simp [sc,wt] <;> nlinarith only [t0,t1]) (T0 ..)
    simp only [en,e,d,Pi.one_apply,one_mul,add_mul,sum_add_distrib,←mul_sum] at k ⊢
    --> k : … ≤ ∑ x, wt (I x) * T (f I) x (A M t I y) + t * ∑ i, T (f I) i (A M t I y)
    --> ⊢ J t I * ∑ i, sc t (I i) ^ 2 * T (f I) i (A M t I y) + U a 1 y * (J t I * f I (A M t I y) ^ 2) ≤ J t I * (∑ x, wt (I x) * T (f I) x (A M t I y) + U a (fun i => wt (I i)) (A M t I y) * f I (A M t I y) ^ 2 + t * (∑ x, T (f I) x (A M t I y) + U (fun x => 20) 1 (A M t I y) * f I (A M t I y) ^ 2))
    linarith [mul_le_mul_of_nonneg_left (add_le_add k (mul_le_mul_of_nonneg_right u (sq_nonneg (f I (A M t I y))))) (J0 t0 I).le]
  --> key : ∀ (y : X), F y ^ 2 = ∑ I, J t I * f I (A M t I y) ^ 2 ∧ en a 1 F y ≤ ∑ I, J t I * (en a (fun i => wt (I i)) (f I) (A M t I y) + t * en (fun x => 20) 1 (f I) (A M t I y))
  have c := cvs M t0 (f:=fun I x=>en a (fun i=>wt (I i)) (f I) x+t*en (fun _=>20) 1 (f I) x) fun I=>((hf I).e ha _).add (((hf I).e lc _).const_mul t)
  --> c : Integrable (fun y => ∑ I, J t I * (en a (fun i => wt (I i)) (f I) (A M t I y) + t * en (fun x => 20) 1 (f I) (A M t I y))) volume ∧ ∫ (y : X), ∑ I, J t I * (en a (fun i => wt (I i)) (f I) (A M t I y) + t * en (fun x => 20) 1 (f I) (A M t I y)) = ∑ I, ∫ (x : X), en a (fun i => wt (I i)) (f I) x + t * en (fun x => 20) 1 (f I) x
  refine (H F gF ?_ ?_ ?_).trans ((integral_mono (gF.e ha _) c.1 fun y=>(key y).2).trans_eq ?_)
  --> ⊢ Pauli 7 F
  · intro i j n s x
    --> i j : Fin 13;  n : i ≠ j;  s : ↑i < 7 ↔ ↑j < 7;  x : Fin 13 → Space
    --> ⊢ F (x ∘ ⇑(Equiv.swap i j)) = -F x
    simp only [F]; rw [←sum_neg_distrib]; symm
    --> ⊢ ∑ x_1, -g x_1 x = ∑ I, g I (x ∘ ⇑(Equiv.swap i j))
    refine Fintype.sum_bijective (fun I:B=>I∘Equiv.swap i j) (Function.Involutive.bijective fun I=>by funext k; simp) _ _ fun I=>?_
    --> I : B  ⊢ -g I x = g (I ∘ ⇑(Equiv.swap i j)) (x ∘ ⇑(Equiv.swap i j))
    have e : J t (I∘Equiv.swap i j)=J t I := Equiv.prod_comp (Equiv.swap i j) fun k=>sc t (I k)^3
    simp only [g]; rw [e,←mul_neg,←hp i j n s]; /-> ⊢ √(J t I) * f (I ∘ ⇑(Equiv.swap i j)) (A M t I x ∘ ⇑(Equiv.swap i j)) = √(J t I) * f (I ∘ ⇑(Equiv.swap i j)) (A M t (I ∘ ⇑(Equiv.swap i j)) (x ∘ ⇑(Equiv.swap i j))) -/ rfl
  --> ⊢ p → Up F
  · intro _ y h i
    --> a✝ : p;  y : X;  h : F y ≠ 0;  i : Fin 13  ⊢ 0 < (y i).ofLp 2
    obtain ⟨I,_,h⟩ := exists_ne_zero_of_sum_ne_zero h
    --> I : B;  left✝ : I ∈ univ;  h : g I y ≠ 0
    have h := right_ne_zero_of_mul h
    --> h : f I (A M t I y) ≠ 0
    have a := hu I _ h i
    --> ha : LA a✝¹;  hb : ∀ (y : Space), 0 < y.ofLp 2 → a✝¹ y ≤ 13 / y.ofLp 2;  H : Bd p a✝¹ E
    --> key : ∀ (y : X), … ∧ en a✝¹ 1 F y ≤ ∑ I, J t I * (en a✝¹ (fun i => wt (I i)) (f I) (A M t I y) + …)
    --> c : Integrable (fun y => ∑ I, J t I * (en a✝¹ (fun i => wt (I i)) (f I) (A M t I y) + …)) volume ∧ ∫ (y : X), ∑ I, J t I * (en a✝¹ (fun i => wt (I i)) (f I) (A M t I y) + …) = ∑ I, ∫ (x : X), en a✝¹ (fun i => wt (I i)) (f I) x + t * en (fun x => 20) 1 (f I) x
    --> a : I i = true → 0 < (A M t I y i).ofLp 2
    have b := hM I _ (subset_tsupport _ h) i
    --> b : ‖A M t I y i‖ ≤ M
    unfold A at a b
    --> a : I i = true → 0 < (am M t (I i) (y i)).ofLp 2;  b : ‖am M t (I i) (y i)‖ ≤ M
    revert a b; cases I i <;> intro a b
    --> a : false = true → 0 < (am M t false (y i)).ofLp 2;  b : ‖am M t false (y i)‖ ≤ M
    · nlinarith [far b,(norm_nonneg _).trans b]
    --> a : true = true → 0 < (am M t true (y i)).ofLp 2;  b : ‖am M t true (y i)‖ ≤ M
    · simpa [am,sc] using a
  --> ⊢ ∫ (x : X), F x ^ 2 = 1
  · simp only [fun y=>(key y).1]; /-> ⊢ ∫ (x : X), ∑ I, J t I * f I (A M t I x) ^ 2 = 1 -/ exact (cvs M t0 fun I=>(hf I).i).2.trans hn
  --> ⊢ ∫ (x : X), ∑ I, J t I * (en a (fun i => wt (I i)) (f I) (A M t I x) + t * en (fun x => 20) 1 (f I) (A M t I x)) = …
  · rw [c.2,mul_sum,←sum_add_distrib]; refine sum_congr rfl fun I _=>?_
    --> I : B;  x✝ : I ∈ univ
    --> ⊢ ∫ (x : X), en a (fun i => wt (I i)) (f I) x + t * en (fun x => 20) 1 (f I) x = (∫ (x : X), en a (fun i => wt (I i)) (f I) x) + t * …
    rw [integral_add ((hf I).e ha _) (((hf I).e lc _).const_mul t),integral_const_mul]
def Z (i:Fin 13) : X→L[ℝ]ℝ := (EuclideanSpace.proj (2:Fin 3)).comp (ContinuousLinearMap.proj (φ:=fun _=>Space) i)
@[simp] lemma Za (i x) : Z i x=x i 2 := rfl
lemma Zd (i x) : HasFDerivAt (fun x:X=>x i 2) (Z i) x := (Z i).hasFDerivAt
lemma Up.z {f} (u:Up f) {x:X} {i} (h:x i 2 ≤ 0) : f x=0 := by
  by_contra n; /-> n : ¬f x = 0  ⊢ False -/ linarith [u x n i]
lemma wi {f} (h:Good f) (u:Up f) (i) : Integrable fun x=>f x^2/x i 2 := by
  obtain ⟨K,k⟩ := ContDiff.lipschitzWith_of_hasCompactSupport h.2 h.1 (by simp)
  --> K : NNReal;  k : LipschitzWith K f
  have c := h.1.continuous
  --> c : Continuous f
  refine ((c.integrable_of_hasCompactSupport h.2).norm.const_mul (K*‖ev i 2‖)).mono' (Measurable.aestronglyMeasurable (by fun_prop)) (ae_of_all _ fun x=>?_)
  --> x : X  ⊢ ‖f x ^ 2 / (x i).ofLp 2‖ ≤ ↑K * ‖ev i 2‖ * ‖f x‖
  by_cases n:f x=0
  --> n : f x = 0
  · simp [n]
  --> n : ¬f x = 0
  have p := u x n i
  --> p : 0 < (x i).ofLp 2
  have a := k.dist_le_mul x (x-x i 2•ev i 2)
  --> a : dist (f x) (f (x - (x i).ofLp 2 • ev i 2)) ≤ ↑K * dist x (x - (x i).ofLp 2 • ev i 2)
  rw [u.z (x:=x-x i 2•ev i 2) (i:=i) (by simp [ev])] at a
  --> a : dist (f x) 0 ≤ ↑K * dist x (x - (x i).ofLp 2 • ev i 2)
  simp [norm_smul,abs_of_pos p] at a ⊢
  --> a : |f x| ≤ ↑K * ((x i).ofLp 2 * ‖ev i 2‖)  ⊢ f x ^ 2 / (x i).ofLp 2 ≤ ↑K * ‖ev i 2‖ * |f x|
  rw [div_le_iff₀ p]; /-> ⊢ f x ^ 2 ≤ ↑K * ‖ev i 2‖ * |f x| * (x i).ofLp 2 -/ nlinarith [mul_le_mul_of_nonneg_right a (abs_nonneg (f x)),sq_abs (f x)]
lemma hardy {f} (h:Good f) (u:Up f) (i) : ∫x,f x^2/x i 2 ≤ ∫x,(4*T f i x+f x^2/8) := by
  have c := h.1.continuous
  --> c : Continuous f
  have bd (e:ℝ) (p:0<e) (x:X) : ‖f x^2/(x i 2+e)‖ ≤ f x^2/x i 2 := by
    by_cases n:f x=0
    --> n : f x = 0
    · simp [n]
    --> n : ¬f x = 0
    have := u x n i
    --> this : 0 < (x i).ofLp 2
    rw [Real.norm_of_nonneg (by positivity)]; gcongr; /-> ⊢ (x i).ofLp 2 ≤ (x i).ofLp 2 + e -/ linarith
  have ms (e:ℝ) : AEStronglyMeasurable (fun x=>f x^2/(x i 2+e)) volume := Measurable.aestronglyMeasurable (by fun_prop)
  have po : ∀ᶠe in nhdsWithin (0:ℝ) (Set.Ioi 0),0<e := self_mem_nhdsWithin
  refine le_of_tendsto (tendsto_integral_filter_of_dominated_convergence _ (.of_forall ms) (po.mono fun e p=>ae_of_all _ (bd e p)) (wi h u i) (ae_of_all _ fun x=>?_)) (po.mono fun e p=>?_)
  --> x : X
  --> ⊢ Filter.Tendsto (fun n => f x ^ 2 / ((x i).ofLp 2 + n)) (nhdsWithin 0 (Set.Ioi 0)) (nhds (f x ^ 2 / (x i).ofLp 2))
  · by_cases n:f x=0
    --> n : f x = 0
    · simp [n]
    --> n : ¬f x = 0
    exact tendsto_const_nhds.div (((continuous_const.add continuous_id).tendsto' 0 _ (by simp)).mono_left nhdsWithin_le_nhds) (u x n i).ne'
  --> e : ℝ;  p : 0 < e  ⊢ ∫ (a : X), f a ^ 2 / ((a i).ofLp 2 + e) ≤ ∫ (x : X), 4 * T f i x + f x ^ 2 / 8
  let G (x:X) := ((x i 2+e)⁻¹-1/4)*f x^2
  have z (x:X) (q:x i 2<0) : G=ᶠ[nhds x] fun _=>0 := by
    filter_upwards [(Zd i x).continuousAt.eventually (gt_mem_nhds q)] with y hy
    --> y : X;  hy : (y i).ofLp 2 < 0  ⊢ G y = 0
    simp [G,u.z hy.le]
  --> z : ∀ (x : X), (x i).ofLp 2 < 0 → G =ᶠ[nhds x] fun x => 0
  have g : Good G := ⟨contDiff_iff_contDiffAt.2 fun x=>by
    --> x : X  ⊢ ContDiffAt ℝ (↑⊤) G x
    rcases lt_or_ge (x i 2) 0 with q|q
    --> q : (x i).ofLp 2 < 0
    · exact contDiffAt_const.congr_of_eventuallyEq (z x q)
    --> q : 0 ≤ (x i).ofLp 2
    · exact ((((Z i).contDiff.contDiffAt.add contDiffAt_const).inv (by simp only [Za]; positivity)).sub contDiffAt_const).mul (h.1.contDiffAt.pow 2),(sqc h.2).mul_left⟩
  have gi := (g.c (ev i 2)).integrable_of_hasCompactSupport (μ:=volume) (g.2.fderiv_apply ℝ _)
  --> gi : Integrable (fun x => (fderiv ℝ G x) (ev i 2)) volume
  have g0 : ∫x,fderiv ℝ G x (ev i 2)=0 := by
    simpa using integral_mul_fderiv_eq_neg_fderiv_mul_of_integrable (μ:=volume) (f:=fun _:X=>(1:ℝ)) (g:=G) (v:=ev i 2) (by simp) (by simpa using gi) (by simpa using g.1.continuous.integrable_of_hasCompactSupport g.2) (by simp) (by intro x; intros; /-> x : X;  a✝ : x ∈ tsupport fun x => 1  ⊢ DifferentiableAt ℝ G x -/ exact (g.d x).differentiableAt)
  have ii : Integrable fun x=>4*T f i x+f x^2/8 := ((h.t i).const_mul _).add (h.i.div_const _)
  refine (integral_mono ((wi h u i).mono' (ms e) (ae_of_all _ (bd e p))) (ii.sub (gi.const_mul 2)) fun x=>?_).trans_eq (by rw [integral_sub' ii (gi.const_mul 2),integral_const_mul,g0]; /-> ⊢ (∫ (a : X), 4 * T f i a + f a ^ 2 / 8) - 2 * 0 = ∫ (x : X), 4 * T f i x + f x ^ 2 / 8 -/ simp)
  --> x : X
  --> ⊢ f x ^ 2 / ((x i).ofLp 2 + e) ≤ ((fun x => 4 * T f i x + f x ^ 2 / 8) - fun x => 2 * (fderiv ℝ G x) (ev i 2)) x
  simp only [Pi.sub_apply]
  --> ⊢ f x ^ 2 / ((x i).ofLp 2 + e) ≤ 4 * T f i x + f x ^ 2 / 8 - 2 * (fderiv ℝ G x) (ev i 2)
  rcases lt_or_ge (x i 2) 0 with q|q
  --> q : (x i).ofLp 2 < 0
  · simp [(z x q).fderiv_eq,u.z q.le,T0]
  --> q : 0 ≤ (x i).ofLp 2
  have d : HasFDerivAt G _ x := (((hasDerivAt_inv (by positivity:x i 2+e≠0)).comp_hasFDerivAt x ((Zd i x).add_const e)).sub_const (1/4)).mul ((h.d x).pow 2)
  --> d : HasFDerivAt G ((((fun y => y⁻¹) ∘ fun x => (x i).ofLp 2 + e) x - 1 / 4) • (2 • f x ^ (2 - 1)) • fderiv ℝ f x + f x ^ 2 • -(((x i).ofLp 2 + e) ^ 2)⁻¹ • Z i) x
  have e1 : ev i 2 i 2=1 := by simp [ev]
  rw [d.fderiv]; simp [T,e1,Fin.sum_univ_three]
  --> ⊢ f x ^ 2 / ((x i).ofLp 2 + e) ≤ 4 * ((fderiv ℝ f x) (ev i 0) ^ 2 / 2 + (fderiv ℝ f x) (ev i 1) ^ 2 / 2 + (fderiv ℝ f x) (ev i 2) ^ 2 / 2) + f x ^ 2 / 8 - 2 * ((((x i).ofLp 2 + e)⁻¹ - 4⁻¹) * (2 * f x * (fderiv ℝ f x) (ev i 2)) + -(f x ^ 2 * (((x i).ofLp 2 + e) ^ 2)⁻¹))
  simp only [div_eq_mul_inv,←inv_pow]
  --> ⊢ f x ^ 2 * ((x i).ofLp 2 + e)⁻¹ ≤ 4 * ((fderiv ℝ f x) (ev i 0) ^ 2 * 2⁻¹ + (fderiv ℝ f x) (ev i 1) ^ 2 * 2⁻¹ + (fderiv ℝ f x) (ev i 2) ^ 2 * 2⁻¹) + f x ^ 2 * 8⁻¹ - 2 * (… + -(f x ^ 2 * ((x i).ofLp 2 + e)⁻¹ ^ 2))
  nlinarith only [sq_nonneg (fderiv ℝ f x (ev i 0)),sq_nonneg (fderiv ℝ f x (ev i 1)),sq_nonneg (fderiv ℝ f x (ev i 2)-((x i 2+e)⁻¹-1/4)*f x)]
lemma nb {c:ℝ} (b:ContDiffBump c) (x) : b.normed volume x ≤ 1/volume.real (Metric.closedBall c b.rIn) := by
  rw [b.normed_def]
  --> ⊢ ↑b x / ∫ (x : ℝ), ↑b x ∂volume ≤ 1 / volume.real (Metric.closedBall c b.rIn)
  refine div_le_div₀ zero_le_one b.le_one (by rw [Real.volume_real_closedBall b.rIn_pos.le]; linarith [b.rIn_pos]) ?_
  --> ⊢ volume.real (Metric.closedBall c b.rIn) ≤ ∫ (x : ℝ), ↑b x ∂volume
  refine le_trans ?_ (setIntegral_le_integral (s:=Metric.closedBall c b.rIn) b.integrable (ae_of_all _ fun _=>b.nonneg))
  --> ⊢ volume.real (Metric.closedBall c b.rIn) ≤ ∫ (x : ℝ) in Metric.closedBall c b.rIn, ↑b x ∂volume
  rw [setIntegral_congr_fun measurableSet_closedBall (g:=fun _=>(1:ℝ)) fun x h=>b.one_of_mem_closedBall h]; /-> ⊢ volume.real (Metric.closedBall c b.rIn) ≤ ∫ (x : ℝ) in Metric.closedBall c b.rIn, 1 ∂volume -/ simp
structure Ramp (L:ℝ) where
  f:ℝ→ℝ
  sm:ContDiff ℝ (⊤:ℕ∞) f
  d:∀z,deriv f z^2 ≤ (1.571/L)^2
  a:∀z,0 ≤ f z ∧ f z ≤ 1.571/L*max z 0
  b:∀z,0 ≤ Real.pi/2-f z ∧ Real.pi/2-f z ≤ 1.571/L*max (L-z) 0
lemma ramp {L:ℝ} (p:0<L) : Nonempty (Ramp L) := by
  let b : ContDiffBump (L/2) := ⟨0.49999*L,L/2,by positivity,by linarith⟩
  let g (x:ℝ) := Real.pi/2*b.normed volume x
  have s : ContDiff ℝ (⊤:ℕ∞) g := contDiff_const.mul b.contDiff_normed
  have g0 (x) : 0 ≤ g x := mul_nonneg (by positivity) (b.nonneg_normed x)
  have g1 (x) : g x ≤ 1.571/L := by
    refine (mul_le_mul_of_nonneg_left (show b.normed volume x ≤ 1/volume.real (Metric.closedBall (L/2) b.rIn) from nb b x) (by positivity)).trans ?_
    --> ⊢ Real.pi / 2 * (1 / volume.real (Metric.closedBall (L / 2) b.rIn)) ≤ 1.571 / L
    rw [Real.volume_real_closedBall b.rIn_pos.le]; simp only [b]; field_simp; /-> ⊢ Real.pi ≤ 2 ^ 2 * 0.49999 * 1.571 -/ linarith [Real.pi_lt_d4]
  have su (x) (h:g x≠0) : 0<x ∧ x<L := by
    have : x∈Function.support (b.normed volume) := right_ne_zero_of_mul h
    rw [b.support_normed_eq,Real.ball_eq_Ioo] at this; /-> this : x ∈ Set.Ioo (L / 2 - b.rOut) (L / 2 + b.rOut) -/ simpa [b] using this
  let f (z:ℝ) := ∫x in 0..z,g x
  have d (z) : HasDerivAt f (g z) z := (s.continuous.integral_hasStrictDerivAt 0 z).hasDerivAt
  have e : deriv f=g := funext fun z=>(d z).deriv
  have df : Differentiable ℝ f := fun z=>(d z).differentiableAt
  have m := monotone_of_deriv_nonneg df (by rwa [e])
  --> m : Monotone f
  have l := image_sub_le_mul_sub_of_deriv_le df (C:=1.571/L) (by rwa [e])
  --> l : ∀ ⦃x y : ℝ⦄, x ≤ y → f y - f x ≤ 1.571 / L * (y - x)
  have f0 (z) (h:z ≤ 0) : f z=0 := by
    refine (intervalIntegral.integral_congr (g:=fun _=>0) fun x hx=>?_).trans (by simp)
    --> x : ℝ;  hx : x ∈ Set.uIcc 0 z  ⊢ g x = (fun x => 0) x
    rw [Set.uIcc_of_ge h] at hx; by_contra n; /-> hx : x ∈ Set.Icc z 0;  n : ¬g x = (fun x => 0) x  ⊢ False -/ linarith [(su x n).1,hx.2]
  have f1 (z) (h:L ≤ z) : f z=Real.pi/2 := by
    simp only [f]; rw [intervalIntegral.integral_eq_integral_of_support_subset fun x n=>⟨(su x n).1,(su x n).2.le.trans h⟩]
    --> ⊢ ∫ (x : ℝ), g x ∂volume = Real.pi / 2
    simp only [g,integral_const_mul,b.integral_normed,mul_one]
  refine ⟨f,contDiff_infty_iff_deriv.2 ⟨df,by rwa [e]⟩,fun z=>by rw [e]; exact pow_le_pow_left₀ (g0 z) (g1 z) 2,fun z=>?_,fun z=>?_⟩
  --> z : ℝ  ⊢ 0 ≤ f z ∧ f z ≤ 1.571 / L * max z 0
  · rcases le_total z 0 with h|h
    --> h : z ≤ 0
    · simp [f0 z h,h]
    --> h : 0 ≤ z
    · simpa [f0 0 le_rfl,h] using And.intro (m h) (l h)
  --> z : ℝ  ⊢ 0 ≤ Real.pi / 2 - f z ∧ Real.pi / 2 - f z ≤ 1.571 / L * max (L - z) 0
  · rcases le_total L z with h|h
    --> h : L ≤ z
    · simp [f1 z h,h]
    --> h : z ≤ L
    · simpa [f1 L le_rfl,h] using And.intro (m h) (l h)
section
variable {L:ℝ} (R:Ramp L)
def ch (b:Bool) (z:ℝ) := if b then Real.sin (R.f z) else Real.cos (R.f z)
def S (z:ℝ) := Real.sin (R.f z)^2
lemma S0 (z) : 0 ≤ S R z := sq_nonneg _
lemma S1 (z) : S R z ≤ 1 := Real.sin_sq_le_one _
lemma R0 {z} (h:z ≤ 0) : R.f z=0 := le_antisymm (by simpa [h] using (R.a z).2) (R.a z).1
lemma SL {z} (h:L ≤ z) : S R z=1 := by
  have := R.b z
  --> this : 0 ≤ Real.pi / 2 - R.f z ∧ Real.pi / 2 - R.f z ≤ 1.571 / L * max (L - z) 0
  simp [h] at this
  --> this : R.f z ≤ Real.pi / 2 ∧ Real.pi / 2 ≤ R.f z
  simp [S,le_antisymm this.1 this.2]
def ph (f:X→ℝ) (I:B) (x:X) := (∏i,ch R (I i) (x i 2))*f x
lemma pg {f} (h:Good f) (I) : Good (ph R f I) := ⟨(contDiff_prod fun i _=>by
  --> ⊢ ContDiff ℝ ↑⊤ fun x => ch R (I i) ((x i).ofLp 2)
  cases I i
  --> ⊢ ContDiff ℝ ↑⊤ fun x => ch R false ((x i).ofLp 2)
  exacts [(R.sm.comp (Z i).contDiff).cos,(R.sm.comp (Z i).contDiff).sin]).mul h.1,h.2.mul_left⟩
lemma ex (f x) (s:Finset (Fin 13)) : ∑I:B,(∏i∈s,wt (I i))*ph R f I x^2=(∏i∈s,S R (x i 2))*f x^2 := by
  simp only [ph,mul_pow,←mul_assoc,←sum_mul]
  --> ⊢ (∑ i, (∏ i_1 ∈ s, wt (i i_1)) * (∏ x_1, ch R (i x_1) ((x x_1).ofLp 2)) ^ 2) * f x ^ 2 = (∏ x_1 ∈ s, S R ((x x_1).ofLp 2)) * f x ^ 2
  refine congrArg (·*f x^2) ?_
  --> ⊢ ∑ i, (∏ i_1 ∈ s, wt (i i_1)) * (∏ x_1, ch R (i x_1) ((x x_1).ofLp 2)) ^ 2 = ∏ x_1 ∈ s, S R ((x x_1).ofLp 2)
  simp only [←Fintype.prod_ite_mem s,←prod_pow,←prod_mul_distrib]
  --> ⊢ ∑ x_1, ∏ x_2, (if x_2 ∈ s then wt (x_1 x_2) else 1) * ch R (x_1 x_2) ((x x_2).ofLp 2) ^ 2 = ∏ i, if i ∈ s then S R ((x i).ofLp 2) else 1
  rw [←Fintype.prod_sum fun i b=>(if i∈s then wt b else 1)*ch R b (x i 2)^2]
  --> ⊢ ∏ i, ∑ j, (if i ∈ s then wt j else 1) * ch R j ((x i).ofLp 2) ^ 2 = …
  refine prod_congr rfl fun i _=>?_
  --> i : Fin 13;  x✝ : i ∈ univ
  --> ⊢ ∑ j, (if i ∈ s then wt j else 1) * ch R j ((x i).ofLp 2) ^ 2 = if i ∈ s then S R ((x i).ofLp 2) else 1
  by_cases h:i∈s <;> simp [h,wt,ch,S]
lemma ex0 (f x) : ∑I,ph R f I x^2=f x^2 := by simpa using ex R f x ∅
lemma ex1 (f x i) : ∑I:B,wt (I i)*ph R f I x^2=S R (x i 2)*f x^2 := by simpa using ex R f x {i}
lemma exU (a f x) : ∑I:B,U a (fun i=>wt (I i)) x*ph R f I x^2=U a (fun i=>S R (x i 2)) x*f x^2 := by
  simp only [U,sum_mul,add_mul]; rw [sum_comm]; refine sum_congr rfl fun i _=>?_
  --> i : Fin 13;  x✝ : i ∈ univ
  --> ⊢ ∑ x_1, (wt (x_1 i) * a (x i) * ph R f x_1 x ^ 2 + ∑ i_1, wt (x_1 i) * wt (x_1 i_1) / 2 * r (x i) (x i_1) * ph R f x_1 x ^ 2) = S R ((x i).ofLp 2) * a (x i) * f x ^ 2 + ∑ i_1, S R ((x i).ofLp 2) * S R ((x i_1).ofLp 2) / 2 * r (x i) (x i_1) * f x ^ 2
  rw [sum_add_distrib]; refine congrArg₂ _ ?_ ?_
  --> ⊢ ∑ x_1, wt (x_1 i) * a (x i) * ph R f x_1 x ^ 2 = S R ((x i).ofLp 2) * a (x i) * f x ^ 2
  · simp only [mul_right_comm _ (a _),←sum_mul,ex1]
  --> ⊢ ∑ x_1, … = …
  rw [sum_comm]; refine sum_congr rfl fun j _=>?_
  --> j : Fin 13;  x✝ : j ∈ univ
  --> ⊢ ∑ x_1, wt (x_1 i) * wt (x_1 j) / 2 * r (x i) (x j) * ph R f x_1 x ^ 2 = S R ((x i).ofLp 2) * S R ((x j).ofLp 2) / 2 * r (x i) (x j) * f x ^ 2
  by_cases h:i=j
  --> h : i = j
  · simp [h]
  --> h : ¬i = j
  have := ex R f x {i,j}
  --> this : ∑ I, (∏ i ∈ {i, j}, wt (I i)) * ph R f I x ^ 2 = (∏ i ∈ {i, j}, S R ((x i).ofLp 2)) * f x ^ 2
  simp only [prod_pair h] at this
  --> this : ∑ x_1, wt (x_1 i) * wt (x_1 j) * ph R f x_1 x ^ 2 = S R ((x i).ofLp 2) * S R ((x j).ofLp 2) * f x ^ 2
  simp only [mul_right_comm _ (r _ _),←sum_mul]
  --> ⊢ (∑ i_1, wt (i_1 i) * wt (i_1 j) / 2 * ph R f i_1 x ^ 2) * r (x i) (x j) = … * f x ^ 2 * r (x i) (x j)
  simp only [div_mul_eq_mul_div,←sum_div,this]
lemma ims {f} (h:Good f) (i x) : ∑I,T (ph R f I) i x ≤ T f i x+(1.571/L)^2/2*f x^2 := by
  let c (b:Bool) (z:ℝ) := (if b then Real.cos (R.f z) else -Real.sin (R.f z))*deriv R.f z
  have d (b z) : HasDerivAt (ch R b) (c b z) z := by
    have := (R.sm.differentiable (by simp) z).hasDerivAt
    --> this : HasDerivAt R.f (deriv R.f z) z
    cases b
    --> ⊢ HasDerivAt (ch R false) (c false z) z
    exacts [this.cos,this.sin]
  let q (k b) := ch R b (x i 2)*fderiv ℝ f x (ev i k)+f x*c b (x i 2)*ev i k i 2
  have e (I k) : fderiv ℝ (ph R f I) x (ev i k)=∏j,if j=i then q k (I j) else ch R (I j) (x j 2) := by
    have a : HasFDerivAt (ph R f I) _ x := (HasFDerivAt.finset_prod (u:=univ) fun j _=>(d (I j) _).comp_hasFDerivAt x (Zd j x)).mul (h.d x)
    --> a : HasFDerivAt (ph R f I) ((∏ i, (ch R (I i) ∘ fun x => (x i).ofLp 2) x) • fderiv ℝ f x + f x • ∑ i, (∏ j ∈ univ.erase i, (ch R (I j) ∘ fun x => (x j).ofLp 2) x) • c (I i) ((x i).ofLp 2) • Z i) x
    rw [a.fderiv]
    --> ⊢ ((∏ i, (ch R (I i) ∘ fun x => (x i).ofLp 2) x) • fderiv ℝ f x + f x • ∑ i, (∏ j ∈ univ.erase i, (ch R (I j) ∘ fun x => (x j).ofLp 2) x) • c (I i) ((x i).ofLp 2) • Z i) (ev i k) = …
    simp only [ContinuousLinearMap.add_apply,ContinuousLinearMap.smul_apply,ContinuousLinearMap.sum_apply,Za,smul_eq_mul,Function.comp]
    --> ⊢ (∏ x_1, ch R (I x_1) ((x x_1).ofLp 2)) * (fderiv ℝ f x) (ev i k) + f x * ∑ x_1, (∏ x_2 ∈ univ.erase x_1, ch R (I x_2) ((x x_2).ofLp 2)) * (c (I x_1) ((x x_1).ofLp 2) * (ev i k x_1).ofLp 2) = ∏ x_1, if x_1 = i then q k (I x_1) else ch R (I x_1) ((x x_1).ofLp 2)
    rw [Fintype.sum_eq_single i fun j n=>by simp [ev,n],←mul_prod_erase univ _ (mem_univ i),←mul_prod_erase univ _ (mem_univ i),prod_ite_of_false fun j n=>ne_of_mem_erase n]
    --> ⊢ (ch R (I i) ((x i).ofLp 2) * ∏ x_1 ∈ univ.erase i, ch R (I x_1) ((x x_1).ofLp 2)) * (fderiv ℝ f x) (ev i k) + f x * ((∏ x_1 ∈ univ.erase i, ch R (I x_1) ((x x_1).ofLp 2)) * (c (I i) ((x i).ofLp 2) * (ev i k i).ofLp 2)) = (if i = i then q k (I i) else ch R (I i) ((x i).ofLp 2)) * ∏ x_1 ∈ univ.erase i, ch R (I x_1) ((x x_1).ofLp 2)
    simp only [q,if_true]; /-> ⊢ … = (ch R (I i) ((x i).ofLp 2) * (fderiv ℝ f x) (ev i k) + f x * c (I i) ((x i).ofLp 2) * (ev i k i).ofLp 2) * … -/ ring
  have s (k) : ∑I,fderiv ℝ (ph R f I) x (ev i k)^2=fderiv ℝ f x (ev i k)^2+(f x*deriv R.f (x i 2)*ev i k i 2)^2 := by
    simp only [e,←prod_pow]
    --> ⊢ ∑ x_1, ∏ x_2, (if x_2 = i then q k (x_1 x_2) else ch R (x_1 x_2) ((x x_2).ofLp 2)) ^ 2 = …
    rw [←Fintype.prod_sum fun j b=>(if j=i then q k b else ch R b (x j 2))^2,Fintype.prod_eq_single i fun j n=>by simp [n,ch]]
    --> ⊢ ∑ j, (if i = i then q k j else ch R j ((x i).ofLp 2)) ^ 2 = …
    simp [q,c,ch]
    --> ⊢ (Real.sin (R.f ((x i).ofLp 2)) * (fderiv ℝ f x) (ev i k) + f x * (Real.cos (R.f ((x i).ofLp 2)) * deriv R.f ((x i).ofLp 2)) * (ev i k i).ofLp 2) ^ 2 + (Real.cos (R.f ((x i).ofLp 2)) * (fderiv ℝ f x) (ev i k) + -(f x * (Real.sin (R.f ((x i).ofLp 2)) * deriv R.f ((x i).ofLp 2)) * (ev i k i).ofLp 2)) ^ 2 = …
    linear_combination (fderiv ℝ f x (ev i k)^2+(f x*deriv R.f (x i 2)*ev i k i 2)^2)*Real.sin_sq_add_cos_sq (R.f (x i 2))
  unfold T; rw [sum_comm]; simp only [←sum_div,s]
  --> ⊢ (∑ i_1, ((fderiv ℝ f x) (ev i i_1) ^ 2 + (f x * deriv R.f ((x i).ofLp 2) * (ev i i_1 i).ofLp 2) ^ 2)) / 2 ≤ (∑ i_1, (fderiv ℝ f x) (ev i i_1) ^ 2) / 2 + (1.571 / L) ^ 2 / 2 * f x ^ 2
  simp [Fin.sum_univ_three,ev]
  linarith [mul_le_mul_of_nonneg_right (R.d (x i 2)) (sq_nonneg (f x))]
def ee (a:Space→ℝ) (f:X→ℝ) (x:X) := ∑i,∑I:B,wt (I i)*T (ph R f I) i x+U a (fun i=>S R (x i 2)) x*f x^2
lemma master {p a E f} (ha:LA a) (hb:∀y:Space,0<y 2→a y ≤ 13/y 2) (H:Bd p a E) (h:Good f) (P:Pauli 7 f) (n:∫x,f x^2=1) : Integrable (ee R a f) ∧ E ≤ ∫x,ee R a f x := by
  have e : ee R a f=fun x=>∑I:B,en a (fun i=>wt (I i)) (ph R f I) x := by
    funext x; simp only [ee,en,sum_add_distrib,exU]; /-> x : X  ⊢ ∑ i, ∑ I, wt (I i) * T (ph R f I) i x + U a (fun i => S R ((x i).ofLp 2)) x * f x ^ 2 = ∑ x_1, ∑ x_2, wt (x_1 x_2) * T (ph R f x_1) x_2 x + U a (fun i => S R ((x i).ofLp 2)) x * f x ^ 2 -/ rw [sum_comm]
  rw [e]; refine ⟨integrable_finset_sum _ fun I _=>(pg R h I).e ha _,?_⟩
  --> ⊢ E ≤ ∫ (x : X), (fun x => ∑ I, en a (fun i => wt (I i)) (ph R f I) x) x
  rw [integral_finset_sum _ fun I _=>(pg R h I).e ha _]
  --> ⊢ E ≤ ∑ i, ∫ (a_1 : X), en a (fun i_1 => wt (i i_1)) (ph R f i) a_1
  obtain ⟨M,m⟩ := (IsCompact.isBounded h.2).exists_norm_le
  --> M : ℝ;  m : ∀ x ∈ tsupport f, ‖x‖ ≤ M
  refine move ha hb H _ (pg R h) M (fun I x hx i=>(norm_le_pi_norm x i).trans (m x (tsupport_mul_subset_right hx))) ?_ ?_ ?_
  --> ⊢ ∀ (i j : Fin 13), i ≠ j → (↑i < 7 ↔ ↑j < 7) → ∀ (I : B) (x : X), ph R f (I ∘ ⇑(Equiv.swap i j)) (x ∘ ⇑(Equiv.swap i j)) = -ph R f I x
  · intro i j a b I x
    --> ha : LA a✝;  hb : ∀ (y : Space), 0 < y.ofLp 2 → a✝ y ≤ 13 / y.ofLp 2;  H : Bd p a✝ E
    --> e : ee R a✝ f = fun x => ∑ I, en a✝ (fun i => wt (I i)) (ph R f I) x;  i j : Fin 13;  a : i ≠ j
    --> b : ↑i < 7 ↔ ↑j < 7;  I : B;  x : X
    unfold ph; rw [P i j a b,mul_neg,←Equiv.prod_comp (Equiv.swap i j) fun k=>ch R (I k) (x k 2)]; /-> ⊢ -((∏ i_1, ch R ((I ∘ ⇑(Equiv.swap i j)) i_1) (((x ∘ ⇑(Equiv.swap i j)) i_1).ofLp 2)) * f x) = -((∏ i_1, ch R (I ((Equiv.swap i j) i_1)) ((x ((Equiv.swap i j) i_1)).ofLp 2)) * f x) -/ rfl
  --> ⊢ ∀ (I : B) (x : X), ph R f I x ≠ 0 → ∀ (i : Fin 13), I i = true → 0 < (x i).ofLp 2
  · intro I x a i b
    --> ha : LA a✝;  hb : ∀ (y : Space), 0 < y.ofLp 2 → a✝ y ≤ 13 / y.ofLp 2;  H : Bd p a✝ E
    --> e : ee R a✝ f = fun x => ∑ I, en a✝ (fun i => wt (I i)) (ph R f I) x;  I : B;  x : X
    --> a : ph R f I x ≠ 0;  i : Fin 13;  b : I i = true
    by_contra c
    --> c : ¬0 < (x i).ofLp 2  ⊢ False
    exact left_ne_zero_of_mul a (prod_eq_zero (mem_univ i) (by simp [ch,b,R0 R (not_lt.1 c)]))
  --> ⊢ ∑ I, ∫ (x : X), ph R f I x ^ 2 = 1
  · rw [←integral_finset_sum _ fun I _=>(pg R h I).i]; /-> ⊢ ∫ (a : X), ∑ i, ph R f i a ^ 2 = 1 -/ simpa only [ex0] using n
lemma wall {f} (h:Good f) (u:Up f) (i) : ∃G:X→ℝ,Integrable G ∧ 0 ≤ ∫x,G x ∧ ∀x,∑I:B,wt (I i)*T (ph R f I) i x+G x ≤ T f i x+((1.571/L)^2/2+(1-S R (x i 2))*(1/32-1/x i 2/4))*f x^2 := by
  have pu (I) : Up (ph R f I) := fun x n=>u x (right_ne_zero_of_mul n)
  have a (I) : Integrable fun x=>4*T (ph R f I) i x+ph R f I x^2/8 := (((pg R h I).t i).const_mul _).add ((pg R h I).i.div_const _)
  have b (I) := wi (pg R h I) (pu I) i
  --> b : ∀ (I : B), Integrable (fun x => ph R f I x ^ 2 / (x i).ofLp 2) volume
  let g (I:B) (x:X) := (1-wt (I i))/4*(4*T (ph R f I) i x+ph R f I x^2/8-ph R f I x^2/x i 2)
  have c (I) : Integrable (g I) := ((a I).sub (b I)).const_mul _
  refine ⟨fun x=>∑I,g I x,integrable_finset_sum _ fun I _=>c I,?_,fun x=>?_⟩
  --> ⊢ 0 ≤ ∫ (x : X), (fun x => ∑ I, g I x) x
  · rw [integral_finset_sum _ fun I _=>c I]; refine sum_nonneg fun I _=>?_
    --> I : B;  x✝ : I ∈ univ  ⊢ 0 ≤ ∫ (a : X), g I a
    simp only [g]; rw [integral_const_mul,integral_sub (a I) (b I)]
    --> ⊢ 0 ≤ (1 - wt (I i)) / 4 * ((∫ (a : X), 4 * T (ph R f I) i a + ph R f I a ^ 2 / 8) - ∫ (a : X), ph R f I a ^ 2 / (a i).ofLp 2)
    exact mul_nonneg (by cases I i <;> simp [wt]) (sub_nonneg.2 (hardy (pg R h I) (pu I) i))
  --> x : X  ⊢ ∑ I, wt (I i) * T (ph R f I) i x + (fun x => ∑ I, g I x) x ≤ …
  have e (I) : g I x=T (ph R f I) i x-wt (I i)*T (ph R f I) i x+(ph R f I x^2-wt (I i)*ph R f I x^2)*(1/32-1/x i 2/4) := by simp only [g]; /-> ⊢ (1 - wt (I i)) / 4 * (4 * T (ph R f I) i x + ph R f I x ^ 2 / 8 - ph R f I x ^ 2 / (x i).ofLp 2) = … -/ ring
  simp only [e,sum_add_distrib,sum_sub_distrib,←sum_mul,ex0,ex1]
  --> ⊢ ∑ I, wt (I i) * T (ph R f I) i x + (∑ x_1, T (ph R f x_1) i x - ∑ I, wt (I i) * T (ph R f I) i x + (f x ^ 2 - S R ((x i).ofLp 2) * f x ^ 2) * (1 / 32 - 1 / (x i).ofLp 2 / 4)) ≤ …
  linarith [ims R h i x]
def C : ℕ→ℚ→ℚ
  | 0,t=>max 0 (1-t^2/2)
  | n+1,t=>max 0 (2*C n (t/2)^2-1)
lemma Cb (n:ℕ) (t:ℚ) (x:ℝ) (a:0 ≤ x) (b:x ≤ Real.pi/2) (c:x ≤ t) : (C n t:ℝ)^2 ≤ Real.cos x^2 := by
  induction n generalizing t x with
  | zero =>
    --> ⊢ ↑(C 0 t) ^ 2 ≤ Real.cos x ^ 2
    rw [C]; push_cast
    --> ⊢ max 0 (1 - ↑t ^ 2 / 2) ^ 2 ≤ Real.cos x ^ 2
    exact pow_le_pow_left₀ (le_max_left ..) (max_le (Real.cos_nonneg_of_mem_Icc ⟨by linarith,b⟩) (by nlinarith [Real.one_sub_sq_div_two_le_cos (x:=x)])) 2
  | succ n ih =>
    --> ih : ∀ (t : ℚ) (x : ℝ), 0 ≤ x → x ≤ Real.pi / 2 → x ≤ ↑t → ↑(C n t) ^ 2 ≤ Real.cos x ^ 2
    --> ⊢ ↑(C (n + 1) t) ^ 2 ≤ Real.cos x ^ 2
    rw [C]; push_cast
    --> ⊢ max 0 (2 * ↑(C n (t / 2)) ^ 2 - 1) ^ 2 ≤ Real.cos x ^ 2
    have := ih (t/2) (x/2) (by linarith) (by linarith) (by push_cast; /-> ⊢ x / 2 ≤ ↑t / 2 -/ linarith)
    --> this : ↑(C n (t / 2)) ^ 2 ≤ Real.cos (x / 2) ^ 2
    rw [Real.cos_sq,show 2*(x/2)=x by ring] at this
    --> this : ↑(C n (t / 2)) ^ 2 ≤ 1 / 2 + Real.cos x / 2
    exact pow_le_pow_left₀ (le_max_left ..) (max_le (Real.cos_nonneg_of_mem_Icc ⟨by linarith,b⟩) (by linarith)) 2
def lo (L a:ℚ) := C 5 (1.571/L*max (L-a) 0)^2
def hi (L b:ℚ) := 1-C 5 (1.571/L*max b 0)^2
lemma Sb (l a b:ℚ) (e:L=l) {z:ℝ} (p:a ≤ z) (q:z ≤ b) : lo l a ≤ S R z ∧ S R z ≤ hi l b := by
  subst e
  --> R : Ramp ↑l
  have u := Cb 5 (1.571/l*max (l-a) 0) _ (R.b z).1 (by linarith [(R.a z).1])
  --> u : Real.pi / 2 - R.f z ≤ ↑(1.571 / l * max (l - a) 0) → ↑(C 5 (1.571 / l * max (l - a) 0)) ^ 2 ≤ Real.cos (Real.pi / 2 - R.f z) ^ 2
  have v := Cb 5 (1.571/l*max b 0) _ (R.a z).1 (by linarith [(R.b z).1])
  --> v : R.f z ≤ ↑(1.571 / l * max b 0) → ↑(C 5 (1.571 / l * max b 0)) ^ 2 ≤ Real.cos (R.f z) ^ 2
  have k : (0:ℝ) ≤ 1.571/l := by simpa using (R.a 1).1.trans (R.a 1).2
  have u := u ((R.b z).2.trans (by push_cast; /-> ⊢ 1.571 / ↑l * max (↑l - z) 0 ≤ 1.571 / ↑l * max (↑l - ↑a) 0 -/ gcongr))
  --> u : ↑(C 5 (1.571 / l * max (l - a) 0)) ^ 2 ≤ Real.cos (Real.pi / 2 - R.f z) ^ 2
  have v := v ((R.a z).2.trans (by push_cast; /-> ⊢ 1.571 / ↑l * max z 0 ≤ 1.571 / ↑l * max (↑b) 0 -/ gcongr))
  --> v : ↑(C 5 (1.571 / l * max b 0)) ^ 2 ≤ Real.cos (R.f z) ^ 2
  rw [Real.cos_pi_div_two_sub] at u; rw [Real.cos_sq'] at v
  --> u : ↑(C 5 (1.571 / l * max (l - a) 0)) ^ 2 ≤ Real.sin (R.f z) ^ 2
  --> v : ↑(C 5 (1.571 / l * max b 0)) ^ 2 ≤ 1 - Real.sin (R.f z) ^ 2
  unfold lo hi S; push_cast; /-> ⊢ ↑(C 5 (1.571 / l * max (l - a) 0)) ^ 2 ≤ Real.sin (R.f z) ^ 2 ∧ Real.sin (R.f z) ^ 2 ≤ 1 - ↑(C 5 (1.571 / l * max b 0)) ^ 2 -/ constructor <;> linarith
end
lemma cell (N:ℕ) (P:ℚ→ℚ→Prop) (h:∀n∈List.range N,P (n/100) ((n+1)/100)) {z:ℝ} (p:0 ≤ z) (q:100*z<N) : ∃a b:ℚ,a ≤ z ∧ z ≤ b ∧ P a b := by
  have k : 0 ≤ 100*z := by positivity
  refine ⟨_,_,?_,?_,h ⌊100*z⌋₊ (List.mem_range.2 ((Nat.floor_lt k).2 q))⟩ <;> push_cast <;> linarith [Nat.floor_le k,Nat.lt_floor_add_one (100*z)]
lemma num1 (R:Ramp 6) {z:ℝ} (p:0 ≤ z) (q:z<6) : S R z*(13/(15+z))+(1-S R z)*(13/(15-z)) ≤ 0.9425 := by
  obtain ⟨a,b,c,d,e,f,g⟩ := cell 600 (fun a b=>0 ≤ a ∧ 0<15-b ∧ lo 6 a*(13/(15+a))+(1-lo 6 a)*(13/(15-b)) ≤ 0.9425) (by decide +kernel) p (by push_cast; /-> ⊢ 100 * z < 600 -/ linarith)
  --> a b : ℚ;  c : ↑a ≤ z;  d : z ≤ ↑b;  e : 0 ≤ a;  f : 0 < 15 - b
  --> g : lo 6 a * (13 / (15 + a)) + (1 - lo 6 a) * (13 / (15 - b)) ≤ 0.9425
  have s := (Sb R 6 a b (by simp) c d).1
  --> s : ↑(lo 6 a) ≤ S R z
  rify at e f g
  --> e : 0 ≤ ↑a;  f : 0 < 15 - ↑b
  --> g : ↑(lo 6 a) * (13 / (15 + ↑a)) + (1 - ↑(lo 6 a)) * (13 / (15 - ↑b)) ≤ 0.9425
  have h : 13/(15+z) ≤ 13/(15+(a:ℝ)) := by gcongr
  have i : 13/(15-z) ≤ 13/(15-(b:ℝ)) := by gcongr
  have j : 13/(15+(a:ℝ)) ≤ 13/(15-(b:ℝ)) := div_le_div_of_nonneg_left (by simp) f (by linarith)
  nlinarith [S0 R z,S1 R z]
lemma num2 (R:Ramp 12) {z:ℝ} (p:0<z) (q:z<12) : max 0 ((1-S R z)*(13/(15-z))-13/(15+z))+(1-S R z)/32+(12*S R z^2+S R z)/z/4 ≤ 0.295 := by
  have s0 := S0 R z
  --> s0 : 0 ≤ S R z
  have s1 := S1 R z
  --> s1 : S R z ≤ 1
  obtain ⟨a,b,c,d,e|⟨e,f,k,g⟩⟩ := cell 1200 (fun a b=>b ≤ 0.1 ∨ 0<a ∧ 0<15-b ∧ 0 ≤ 1-lo 12 a ∧ max 0 ((1-lo 12 a)*(13/(15-b))-13/(15+b))+(1-lo 12 a)/32+(12*hi 12 b^2+hi 12 b)/a/4 ≤ 0.295) (by decide +kernel) p.le (by push_cast; /-> ⊢ 100 * z < 1200 -/ linarith)
  --> a b : ℚ;  c : ↑a ≤ z;  d : z ≤ ↑b;  e : b ≤ 0.1
  · rify at e
    --> e : ↑b ≤ 0.1
    have a := R.a z
    --> c : ↑a✝ ≤ z;  a : 0 ≤ R.f z ∧ R.f z ≤ 1.571 / 12 * max z 0
    rw [max_eq_left p.le] at a
    --> a : 0 ≤ R.f z ∧ R.f z ≤ 1.571 / 12 * z
    have b : S R z ≤ z^2 := Real.sin_sq_le_sq.trans (pow_le_pow_left₀ a.1 (by linarith [a.2]) 2)
    have h : S R z ≤ z/10 := by nlinarith
    have i : (12*S R z^2+S R z)/z ≤ 0.2 := by rw [div_le_iff₀ p]; /-> ⊢ 12 * S R z ^ 2 + S R z ≤ 0.2 * z -/ nlinarith
    have j : 13/(15-z) ≤ 1 := by rw [div_le_iff₀] <;> linarith
    have k : 0.8 ≤ 13/(15+z) := by rw [le_div_iff₀] <;> linarith
    have : max 0 ((1-S R z)*(13/(15-z))-13/(15+z)) ≤ 0.2 := max_le (by norm_num) (by nlinarith)
    linarith
  --> a b : ℚ;  c : ↑a ≤ z;  d : z ≤ ↑b;  e : 0 < a;  f : 0 < 15 - b;  k : 0 ≤ 1 - lo 12 a
  --> g : max 0 ((1 - lo 12 a) * (13 / (15 - b)) - 13 / (15 + b)) + (1 - lo 12 a) / 32 + (12 * hi 12 b ^ 2 + hi 12 b) / a / 4 ≤ 0.295
  obtain ⟨s,t⟩ := Sb R 12 a b (by simp) c d
  --> s : ↑(lo 12 a) ≤ S R z;  t : S R z ≤ ↑(hi 12 b)
  rify at e f k g
  --> e : 0 < ↑a;  f : 0 < 15 - ↑b;  k : 0 ≤ 1 - ↑(lo 12 a)
  --> g : max 0 ((1 - ↑(lo 12 a)) * (13 / (15 - ↑b)) - 13 / (15 + ↑b)) + (1 - ↑(lo 12 a)) / 32 + (12 * ↑(hi 12 b) ^ 2 + ↑(hi 12 b)) / ↑a / 4 ≤ 0.295
  have := s0.trans t
  --> this : 0 ≤ ↑(hi 12 b)
  have : 0<15-z := by linarith
  refine le_trans ?_ g
  --> ⊢ … ≤ max 0 ((1 - ↑(lo 12 a)) * (13 / (15 - ↑b)) - 13 / (15 + ↑b)) + (1 - ↑(lo 12 a)) / 32 + (12 * ↑(hi 12 b) ^ 2 + ↑(hi 12 b)) / ↑a / 4
  gcongr
def mir (b:Space) : Space := !₂[b 0,b 1,-b 2]
def gi (a b:Space) := r a (mir b)
lemma ns (a:Space) : ‖a‖=√(a 0^2+a 1^2+a 2^2) := by simp [EuclideanSpace.norm_eq,Fin.sum_univ_three]
lemma nm (a b:Space) : ‖a-mir b‖^2=‖a-b‖^2+4*a 2*b 2 := by
  simp [EuclideanSpace.norm_sq_eq,Fin.sum_univ_three,mir]; /-> ⊢ (a.ofLp 0 - b.ofLp 0) ^ 2 + (a.ofLp 1 - b.ofLp 1) ^ 2 + (a.ofLp 2 + b.ofLp 2) ^ 2 = (a.ofLp 0 - b.ofLp 0) ^ 2 + (a.ofLp 1 - b.ofLp 1) ^ 2 + (a.ofLp 2 - b.ofLp 2) ^ 2 + 4 * a.ofLp 2 * b.ofLp 2 -/ ring
lemma gs (a b) : gi a b=gi b a := by
  unfold gi r; congr 1; rw [←sq_eq_sq₀ (norm_nonneg _) (norm_nonneg _),nm,nm,norm_sub_rev]; ring
lemma gb {a b:Space} (h:0<a 2+b 2) : gi a b ≤ 1/(a 2+b 2) :=
  one_div_le_one_div_of_le h (by simpa [mir] using (abs_le.1 (zn (a-mir b))).2)
def nu (f:Space→ℝ) := 4*f !₂[1.533,0,15]+8*f !₂[-1.27,0,15]+f !₂[4.026,0,15]
lemma nub {f:Space→ℝ} {c} (h:∀b:Space,b 2=15→f b ≤ c) : nu f ≤ 13*c := by
  unfold nu; /-> ⊢ 4 * f !₂[1.533, 0, 15] + 8 * f !₂[-1.27, 0, 15] + f !₂[4.026, 0, 15] ≤ 13 * c -/ linarith [h !₂[1.533,0,15] rfl,h !₂[-1.27,0,15] rfl,h !₂[4.026,0,15] rfl]
lemma v0 (x) : 0 ≤ nu (r x) := by unfold nu r; /-> ⊢ 0 ≤ 4 * (1 / ‖x - !₂[1.533, 0, 15]‖) + 8 * (1 / ‖x - !₂[-1.27, 0, 15]‖) + 1 / ‖x - !₂[4.026, 0, 15]‖ -/ positivity
lemma u0 (x) : 0 ≤ nu (gi x) := by unfold nu gi r; /-> ⊢ 0 ≤ 4 * (1 / ‖x - mir !₂[1.533, 0, 15]‖) + 8 * (1 / ‖x - mir !₂[-1.27, 0, 15]‖) + 1 / ‖x - mir !₂[4.026, 0, 15]‖ -/ positivity
lemma dz (x b:Space) (e:b 2=15) : 15-x 2 ≤ ‖x-b‖ := by
  have := (abs_le.1 (zn (x-b))).1
  --> this : -‖x - b‖ ≤ (x - b).ofLp 2
  simp [e] at this; /-> this : 15 ≤ x.ofLp 2 + ‖x - b‖ -/ linarith
lemma vb {x:Space} (h:x 2<15) : nu (r x) ≤ 13/(15-x 2) := by
  rw [←mul_one_div]; /-> ⊢ nu (r x) ≤ 13 * (1 / (15 - x.ofLp 2)) -/ exact nub fun b e=>one_div_le_one_div_of_le (by linarith) (dz x b e)
lemma ub {x:Space} (h:0<x 2) : nu (gi x) ≤ 13/(15+x 2) := by
  rw [←mul_one_div]; /-> ⊢ nu (gi x) ≤ 13 * (1 / (15 + x.ofLp 2)) -/ exact nub fun b e=>by rw [←e,add_comm]; /-> b : Space;  e : b.ofLp 2 = 15  ⊢ gi x b ≤ 1 / (x.ofLp 2 + b.ofLp 2) -/ exact gb (by linarith)
lemma uv {x:Space} (p:0<x 2) (h:x 2<15) : (15-x 2)/(15+x 2)*nu (r x) ≤ nu (gi x) := by
  have := nub (f:=fun b=>(15-x 2)/(15+x 2)*r x b-gi x b) (c:=0) fun b e=>by
    --> b : Space;  e : b.ofLp 2 = 15  ⊢ (15 - x.ofLp 2) / (15 + x.ofLp 2) * r x b - gi x b ≤ 0
    have d := dz x b e
    --> d : 15 - x.ofLp 2 ≤ ‖x - b‖
    have n := nm x b
    --> n : ‖x - mir b‖ ^ 2 = ‖x - b‖ ^ 2 + 4 * x.ofLp 2 * b.ofLp 2
    rw [e] at n
    --> n : ‖x - mir b‖ ^ 2 = ‖x - b‖ ^ 2 + 4 * x.ofLp 2 * 15
    have a : 0<‖x-b‖ := by linarith
    have c : 0<‖x-mir b‖ := by nlinarith [norm_nonneg (x-mir b)]
    unfold gi r; rw [sub_nonpos,div_mul_div_comm,div_le_div_iff₀ (by positivity) c]
    --> ⊢ (15 - x.ofLp 2) * 1 * ‖x - mir b‖ ≤ 1 * ((15 + x.ofLp 2) * ‖x - b‖)
    apply le_of_sq_le_sq _ (by positivity)
    --> ⊢ ((15 - x.ofLp 2) * 1 * ‖x - mir b‖) ^ 2 ≤ (1 * ((15 + x.ofLp 2) * ‖x - b‖)) ^ 2
    simp only [mul_pow,n]
    --> ⊢ (15 - x.ofLp 2) ^ 2 * 1 ^ 2 * (‖x - b‖ ^ 2 + 4 * x.ofLp 2 * 15) ≤ 1 ^ 2 * ((15 + x.ofLp 2) ^ 2 * ‖x - b‖ ^ 2)
    linarith [mul_le_mul_of_nonneg_left (pow_le_pow_left₀ (by linarith) d 2) p.le]
  --> this : (nu fun b => (15 - x.ofLp 2) / (15 + x.ofLp 2) * r x b - gi x b) ≤ 13 * 0
  simp only [nu] at *; linarith
def pot (k:ℝ) (x:Space) := k*nu (gi x)+(-1)*nu (r x)
lemma pl (k) : LA (pot k) := fun i=>
  (((((li2 i _).mul 4).add ((li2 i _).mul 8)).add (li2 i _)).mul k).add (((((li2 i _).mul 4).add ((li2 i _).mul 8)).add (li2 i _)).mul (-1))
lemma pb {k:ℝ} (h:k ≤ 1) (y:Space) (p:0<y 2) : pot k y ≤ 13/y 2 := by
  have : 13/(15+y 2) ≤ 13/y 2 := by gcongr; /-> ⊢ y.ofLp 2 ≤ 15 + y.ofLp 2 -/ linarith
  unfold pot; /-> ⊢ k * nu (gi y) + -1 * nu (r y) ≤ 13 / y.ofLp 2 -/ nlinarith [ub p,u0 y,v0 y]
def w0 := nu (fun a=>nu (gi a))/2
lemma wb : 2.8 ≤ w0 ∧ w0 ≤ 2.817 := by
  constructor
  --> ⊢ 2.8 ≤ w0
  · have h (a b c:ℝ) (p:0<c) (q:(a-b)^2+900 ≤ c^2) : 1/c ≤ gi !₂[a,0,15] !₂[b,0,15] := by
      unfold gi r; rw [ns]; apply one_div_le_one_div_of_le
      --> ⊢ 0 < √((!₂[a, 0, 15] - mir !₂[b, 0, 15]).ofLp 0 ^ 2 + (!₂[a, 0, 15] - mir !₂[b, 0, 15]).ofLp 1 ^ 2 + (!₂[a, 0, 15] - mir !₂[b, 0, 15]).ofLp 2 ^ 2)
      · simp [mir]; /-> ⊢ 0 < (a - b) ^ 2 + (15 + 15) ^ 2 -/ positivity
      --> ⊢ √((!₂[a, 0, 15] - mir !₂[b, 0, 15]).ofLp 0 ^ 2 + (!₂[a, 0, 15] - mir !₂[b, 0, 15]).ofLp 1 ^ 2 + (!₂[a, 0, 15] - mir !₂[b, 0, 15]).ofLp 2 ^ 2) ≤ c
      · rw [Real.sqrt_le_left p.le]; simp [mir]; /-> ⊢ (a - b) ^ 2 + (15 + 15) ^ 2 ≤ c ^ 2 -/ linarith
    have d (a) := h a a 30 (by norm_num) (by norm_num)
    --> d : ∀ (a : ℝ), 1 / 30 ≤ gi !₂[a, 0, 15] !₂[a, 0, 15]
    simp only [w0,nu]
    --> ⊢ 2.8 ≤ (4 * (4 * gi !₂[1.533, 0, 15] !₂[1.533, 0, 15] + 8 * gi !₂[1.533, 0, 15] !₂[-1.27, 0, 15] + gi !₂[1.533, 0, 15] !₂[4.026, 0, 15]) + 8 * (4 * gi !₂[-1.27, 0, 15] !₂[1.533, 0, 15] + 8 * gi !₂[-1.27, 0, 15] !₂[-1.27, 0, 15] + gi !₂[-1.27, 0, 15] !₂[4.026, 0, 15]) + (4 * gi !₂[4.026, 0, 15] !₂[1.533, 0, 15] + 8 * gi !₂[4.026, 0, 15] !₂[-1.27, 0, 15] + gi !₂[4.026, 0, 15] !₂[4.026, 0, 15])) / 2
    linarith [d 1.533,d (-1.27),d 4.026,h 1.533 (-1.27) 30.14 (by norm_num) (by norm_num),h 1.533 4.026 30.14 (by norm_num) (by norm_num),h 4.026 (-1.27) 30.5 (by norm_num) (by norm_num),gs !₂[1.533,0,15] !₂[-1.27,0,15],gs !₂[1.533,0,15] !₂[4.026,0,15],gs !₂[4.026,0,15] !₂[-1.27,0,15]]
  --> ⊢ w0 ≤ 2.817
  · have : nu (fun a=>nu (gi a)) ≤ 13*(13*(1/30)) := nub fun a e=>nub fun b f=>(gb (by linarith)).trans (by norm_num [e,f])
    unfold w0; /-> ⊢ (nu fun a => nu (gi a)) / 2 ≤ 2.817 -/ linarith
lemma cu (x:X) : coulomb nuclei x=U (pot 0) 1 x := by
  have a (i j:Fin 13) : r (x i) (x j)=(if j < i then r (x i) (x j) else 0)+(if i<j then r (x j) (x i) else 0) := by
    rcases lt_trichotomy i j with h|h|h
    --> h : i < j
    · simp [h,h.not_gt,rs (x i)]
    --> h : i = j
    · simp [h]
    --> h : j < i
    · simp [h,h.not_gt]
  have b := sum_congr (s₁:=univ) rfl fun i _=>sum_congr (s₁:=univ) rfl fun j _=>a i j
  --> b : ∑ i, ∑ j, r (x i) (x j) = ∑ i, ∑ j, ((if j < i then r (x i) (x j) else 0) + if i < j then r (x j) (x i) else 0)
  simp only [sum_add_distrib] at b
  --> b : ∑ i, ∑ j, r (x i) (x j) = (∑ x_1, ∑ x_2, if x_2 < x_1 then r (x x_1) (x x_2) else 0) + ∑ x_1, ∑ x_2, if x_1 < x_2 then r (x x_2) (x x_1) else 0
  rw [sum_comm (f:=fun i j=>if i<j then r (x j) (x i) else 0)] at b
  --> b : ∑ i, ∑ j, r (x i) (x j) = … + ∑ y, ∑ x_1, if x_1 < y then r (x y) (x x_1) else 0
  simp only [←sum_filter,filter_gt_eq_Iio] at b
  --> b : ∑ i, ∑ j, r (x i) (x j) = ∑ x_1, ∑ x_2 < x_1, r (x x_1) (x x_2) + ∑ x_1, ∑ x_2 < x_1, r (x x_1) (x x_2)
  have c : coulomb nuclei x=∑i,(∑j∈Iio i,r (x i) (x j)+pot 0 (x i)) := sum_congr rfl fun i _=>by
    --> i : Fin 13;  x✝ : i ∈ univ
    --> ⊢ ∑ j < i, 1 / ‖x i - x j‖ - (List.map (fun n => n.1 / ‖x i - n.2‖) nuclei).sum = ∑ j < i, r (x i) (x j) + pot 0 (x i)
    simp [nuclei,pot,nu,r]; /-> ⊢ ∑ x_1 < i, ‖x i - x x_1‖⁻¹ - (4 / ‖x i - !₂[1.533, 0, 15]‖ + (8 / ‖x i - !₂[-1.27, 0, 15]‖ + ‖x i - !₂[4.026, 0, 15]‖⁻¹)) = ∑ x_1 < i, ‖x i - x x_1‖⁻¹ + (-‖x i - !₂[4.026, 0, 15]‖⁻¹ + (-(8 * ‖x i - !₂[-1.27, 0, 15]‖⁻¹) + -(4 * ‖x i - !₂[1.533, 0, 15]‖⁻¹))) -/ ring
  simp only [c,U,Pi.one_apply,one_mul,sum_add_distrib,←mul_sum]; /-> ⊢ ∑ x_1, ∑ j < x_1, r (x x_1) (x j) + ∑ x_1, pot 0 (x x_1) = ∑ x_1, pot 0 (x x_1) + 1 / 2 * ∑ i, ∑ i_1, r (x i) (x i_1) -/ linarith
def GG (x:X) := ∑i,∑j,gi (x i) (x j)
lemma iu (x:X) : imageEnergy nuclei x=U (pot 1) 1 x-U (pot 0) 1 x-w0-GG x/2 := by
  have e (c:ℝ) (a b:Space) : c/‖a-!₂[b 0,b 1,-b 2]‖=c*gi a b := (mul_one_div ..).symm
  simp only [imageEnergy,e]
  --> ⊢ (List.map (fun a => (List.map (fun b => a.1 * -b.1 * gi a.2 b.2) (nuclei ++ List.ofFn fun i => (-1, x i))).sum) (nuclei ++ List.ofFn fun i => (-1, x i))).sum / 2 = …
  simp only [nuclei,List.map_append,List.sum_append,List.map_cons,List.map_nil,List.sum_cons,List.sum_nil,List.map_ofFn,List.sum_ofFn,Function.comp,U,pot,nu,w0,GG,Pi.one_apply,sum_add_distrib,←mul_sum,fun (a:ℝ) i=>gs !₂[a,0,15] (x i)]
  ring
lemma gp {a b:Space} (p:0<a 2) (q:0<b 2) (s t:ℝ) : (s+t)^2*gi a b ≤ s^2/a 2+t^2/b 2 := by
  refine (mul_le_mul_of_nonneg_left (gb (add_pos p q)) (sq_nonneg _)).trans ?_
  --> ⊢ (s + t) ^ 2 * (1 / (a.ofLp 2 + b.ofLp 2)) ≤ s ^ 2 / a.ofLp 2 + t ^ 2 / b.ofLp 2
  field_simp; /-> ⊢ (s + t) ^ 2 * a.ofLp 2 * b.ofLp 2 ≤ (a.ofLp 2 + b.ofLp 2) * (s ^ 2 * b.ofLp 2 + t ^ 2 * a.ofLp 2) -/ nlinarith [sq_nonneg (s*b 2-t*a 2)]
lemma Gi {f} (h:Good f) (u:Up f) : Integrable fun x=>GG x*f x^2 := by
  simp only [GG,sum_mul]
  --> ⊢ Integrable (fun x => ∑ x_1, ∑ i, gi (x x_1) (x i) * f x ^ 2) volume
  refine integrable_finset_sum _ fun i _=>integrable_finset_sum _ fun j _=>?_
  --> i : Fin 13;  x✝¹ : i ∈ univ;  j : Fin 13;  x✝ : j ∈ univ
  --> ⊢ Integrable (fun x => gi (x i) (x j) * f x ^ 2) volume
  have c := h.1.continuous
  --> c : Continuous f
  have m : Continuous mir := by unfold mir; /-> ⊢ Continuous fun b => !₂[b.ofLp 0, b.ofLp 1, -b.ofLp 2] -/ fun_prop
  refine (wi h u i).mono' (Measurable.aestronglyMeasurable (by unfold gi r; fun_prop)) (ae_of_all _ fun x=>?_)
  --> x : X  ⊢ ‖gi (x i) (x j) * f x ^ 2‖ ≤ f x ^ 2 / (x i).ofLp 2
  by_cases n:f x=0
  --> n : f x = 0
  · simp [n]
  --> n : ¬f x = 0
  have p := u x n
  --> p : ∀ (i : Fin 13), 0 < (x i).ofLp 2
  have := (gb (add_pos (p i) (p j))).trans (one_div_le_one_div_of_le (p i) (by linarith [p j]))
  --> this : gi (x i) (x j) ≤ 1 / (x i).ofLp 2
  rw [Real.norm_of_nonneg (by unfold gi r; /-> ⊢ 0 ≤ 1 / ‖x i - mir (x j)‖ * f x ^ 2 -/ positivity)]
  --> ⊢ gi (x i) (x j) * f x ^ 2 ≤ f x ^ 2 / (x i).ofLp 2
  exact (mul_le_mul_of_nonneg_right this (sq_nonneg _)).trans_eq (by ring)
lemma addc {f g:X→ℝ} (h:Good f) (n:∫x,f x^2=1) (i:Integrable g) (c:ℝ) : ∫x,(g x+c*f x^2)=(∫x,g x)+c := by
  rw [integral_add i (h.i.const_mul c),integral_const_mul,n,mul_one]
lemma eF {f} (h:Good f) (n:∫x,f x^2=1) : (molecule 13 7 nuclei).energy f=(∫x,en (pot 0) 1 f x)+nuclearRepulsion nuclei := by
  rw [←addc h n (h.e (pl 0) 1)]; refine integral_congr_ae (ae_of_all _ fun x=>?_)
  --> x : Fin 13 → Space
  --> ⊢ (fun x => kinetic (molecule 13 7 nuclei).mass f x + (molecule 13 7 nuclei).potential x * f x ^ 2) x = (fun x => en (pot 0) 1 f x + nuclearRepulsion nuclei * f x ^ 2) x
  simp only [molecule,kinetic,cu,en,T,ev,Pi.one_apply,one_mul,mul_one]; /-> ⊢ ∑ x_1, ∑ x_2, (fderiv ℝ f x) (Pi.single x_1 (EuclideanSpace.single x_2 1)) ^ 2 / 2 + (U (pot 0) 1 x + nuclearRepulsion nuclei) * f x ^ 2 = ∑ i, ∑ k, (fderiv ℝ f x) (Pi.single i (EuclideanSpace.single k 1)) ^ 2 / 2 + U (pot 0) 1 x * f x ^ 2 + nuclearRepulsion nuclei * f x ^ 2 -/ ring
def es (f:X→ℝ) (x:X) := en (pot 1) 1 f x-GG x*f x^2/2
lemma esi {f} (h:Good f) (u:Up f) : Integrable (es f) := (h.e (pl 1) 1).sub ((Gi h u).div_const 2)
lemma eS {f} (h:Good f) (u:Up f) (n:∫x,f x^2=1) : (aboveSurface 1 13 7 nuclei).energy f=(∫x,es f x)+(nuclearRepulsion nuclei-w0) := by
  rw [←addc h n (esi h u)]; refine integral_congr_ae (ae_of_all _ fun x=>?_)
  --> x : Fin 13 → Space
  --> ⊢ (fun x => kinetic (aboveSurface 1 13 7 nuclei).mass f x + (aboveSurface 1 13 7 nuclei).potential x * f x ^ 2) x = (fun x => es f x + (nuclearRepulsion nuclei - w0) * f x ^ 2) x
  simp only [aboveSurface,Particles.confine,Particles.restrict,Particles.perturb,es,iu,molecule,kinetic,cu,en,T,ev,Pi.one_apply,one_mul,mul_one]; /-> ⊢ ∑ x_1, ∑ x_2, (fderiv ℝ f x) (Pi.single x_1 (EuclideanSpace.single x_2 1)) ^ 2 / 2 + (U (pot 0) 1 x + nuclearRepulsion nuclei + (U (pot 1) 1 x - U (pot 0) 1 x - w0 - GG x / 2)) * f x ^ 2 = ∑ i, ∑ k, (fderiv ℝ f x) (Pi.single i (EuclideanSpace.single k 1)) ^ 2 / 2 + U (pot 1) 1 x * f x ^ 2 - GG x * f x ^ 2 / 2 + … -/ ring
lemma U1 (R:Ramp 6) (x:X) : U (pot 1) (fun i=>S R (x i 2)) x ≤ U (pot 0) 1 x+∑i:Fin 13,0.9425 := by
  unfold U; rw [←sum_add_distrib]; refine sum_le_sum fun i _=>?_
  --> i : Fin 13;  x✝ : i ∈ univ
  --> ⊢ (fun i => S R ((x i).ofLp 2)) i * pot 1 (x i) + ∑ j, (fun i => S R ((x i).ofLp 2)) i * (fun i => S R ((x i).ofLp 2)) j / 2 * r (x i) (x j) ≤ 1 i * pot 0 (x i) + ∑ j, 1 i * 1 j / 2 * r (x i) (x j) + 0.9425
  rw [add_right_comm]; simp only [Pi.one_apply]; refine add_le_add ?_ (sum_le_sum fun j _=>?_)
  --> ⊢ S R ((x i).ofLp 2) * pot 1 (x i) ≤ 1 * pot 0 (x i) + 0.9425
  · generalize x i=y
    --> y : Space  ⊢ S R (y.ofLp 2) * pot 1 y ≤ 1 * pot 0 y + 0.9425
    unfold pot
    --> ⊢ S R (y.ofLp 2) * (1 * nu (gi y) + -1 * nu (r y)) ≤ 1 * (0 * nu (gi y) + -1 * nu (r y)) + 0.9425
    rcases le_or_gt (y 2) 0 with p|p
    --> p : y.ofLp 2 ≤ 0
    · have : 13/(15-y 2) ≤ 0.9 := by rw [div_le_iff₀] <;> linarith
      simp [S,R0 R p]; /-> ⊢ nu (r y) ≤ 0.9425 -/ linarith [vb (x:=y) (by linarith)]
    --> p : 0 < y.ofLp 2
    rcases le_or_gt 6 (y 2) with q|q
    --> q : 6 ≤ y.ofLp 2
    · have : 13/(15+y 2) ≤ 0.9 := by rw [div_le_iff₀] <;> linarith
      rw [SL R q]; /-> ⊢ 1 * (1 * nu (gi y) + -1 * nu (r y)) ≤ 1 * (0 * nu (gi y) + -1 * nu (r y)) + 0.9425 -/ linarith [ub p]
    --> q : y.ofLp 2 < 6
    nlinarith [num1 R p.le q,ub p,vb (x:=y) (by linarith),S0 R (y 2),S1 R (y 2)]
  --> j : Fin 13;  x✝ : j ∈ univ
  --> ⊢ S R ((x i).ofLp 2) * S R ((x j).ofLp 2) / 2 * r (x i) (x j) ≤ 1 * 1 / 2 * r (x i) (x j)
  · nlinarith [mul_le_one₀ (S1 R (x i 2)) (S0 R (x j 2)) (S1 R _),r0 (x i) (x j)]
lemma one2 (R:Ramp 12) {y:Space} (p:0<y 2) : (1-S R (y 2))*nu (r y)-nu (gi y)+(1-S R (y 2))/32+(12*S R (y 2)^2+S R (y 2))/y 2/4 ≤ 0.295 := by
  rcases le_or_gt 12 (y 2) with q|q
  --> q : 12 ≤ y.ofLp 2
  · have : 13/y 2 ≤ 1.1 := by rw [div_le_iff₀] <;> linarith
    rw [SL R q]; norm_num; /-> ⊢ 13 / y.ofLp 2 / 4 ≤ nu (gi y) + 59 / 200 -/ linarith [u0 y]
  --> q : y.ofLp 2 < 12
  refine le_trans ?_ (num2 R p q)
  --> ⊢ … ≤ max 0 ((1 - S R (y.ofLp 2)) * (13 / (15 - y.ofLp 2)) - 13 / (15 + y.ofLp 2)) + (1 - S R (y.ofLp 2)) / 32 + (12 * S R (y.ofLp 2) ^ 2 + S R (y.ofLp 2)) / y.ofLp 2 / 4
  gcongr ?_+_+_
  --> ⊢ (1 - S R (y.ofLp 2)) * nu (r y) - nu (gi y) ≤ max 0 ((1 - S R (y.ofLp 2)) * (13 / (15 - y.ofLp 2)) - 13 / (15 + y.ofLp 2))
  have l : y 2<15 := by linarith
  have a := uv p l
  --> a : (15 - y.ofLp 2) / (15 + y.ofLp 2) * nu (r y) ≤ nu (gi y)
  have e : (15-y 2)/(15+y 2)*(13/(15-y 2))=13/(15+y 2) := by
    have := sub_pos.2 l
    --> this : 0 < 15 - y.ofLp 2
    field_simp
  rcases le_total (1-S R (y 2)) ((15-y 2)/(15+y 2)) with h|h
  --> h : 1 - S R (y.ofLp 2) ≤ (15 - y.ofLp 2) / (15 + y.ofLp 2)
  · exact le_max_of_le_left (by nlinarith [v0 y])
  --> h : (15 - y.ofLp 2) / (15 + y.ofLp 2) ≤ 1 - S R (y.ofLp 2)
  · exact le_max_of_le_right (by nlinarith [vb l])
lemma U2 (R:Ramp 12) (x:X) (p:∀i,0<x i 2) (ne:∀i j,i≠j→x i≠x j) : U (pot 0) (fun i=>S R (x i 2)) x+∑i,((1.571/12)^2/2+(1-S R (x i 2))*(1/32-1/x i 2/4)) ≤ U (pot 1) 1 x-GG x/2+3.947 := by
  let q (i) := S R (x i 2)^2/x i 2/8
  have a (i j) : S R (x i 2)*S R (x j 2)/2*r (x i) (x j)+gi (x i) (x j)/2 ≤ 1/2*r (x i) (x j)+q i+q j+(if i=j then 1/x i 2/4-2*q i else 0) := by
    split_ifs with h
    --> h : i = j  ⊢ … ≤ 1 / 2 * r (x i) (x j) + q i + q j + (1 / (x i).ofLp 2 / 4 - 2 * q i)
    · subst h; have := gp (p i) (p i) 1 1
      --> this : (1 + 1) ^ 2 * gi (x i) (x i) ≤ 1 ^ 2 / (x i).ofLp 2 + 1 ^ 2 / (x i).ofLp 2
      --> ⊢ S R ((x i).ofLp 2) * S R ((x i).ofLp 2) / 2 * r (x i) (x i) + gi (x i) (x i) / 2 ≤ 1 / 2 * r (x i) (x i) + q i + q i + (1 / (x i).ofLp 2 / 4 - 2 * q i)
      simp only [rr,one_pow] at *; /-> this : (1 + 1) ^ 2 * gi (x i) (x i) ≤ 1 / (x i).ofLp 2 + 1 / (x i).ofLp 2  ⊢ … * 0 + gi (x i) (x i) / 2 ≤ 1 / 2 * 0 + q i + q i + (1 / (x i).ofLp 2 / 4 - 2 * q i) -/ linarith
    --> h : ¬i = j  ⊢ … ≤ 1 / 2 * r (x i) (x j) + q i + q j + 0
    have l : gi (x i) (x j) ≤ r (x i) (x j) := one_div_le_one_div_of_le (norm_pos_iff.2 (sub_ne_zero.2 (ne i j h))) (le_of_sq_le_sq (by rw [nm]; linarith [mul_pos (p i) (p j)]) (norm_nonneg _))
    have z : 0 ≤ gi (x i) (x j) := r0 _ _
    simp only [q]
    --> ⊢ … ≤ 1 / 2 * r (x i) (x j) + S R ((x i).ofLp 2) ^ 2 / (x i).ofLp 2 / 8 + S R ((x j).ofLp 2) ^ 2 / (x j).ofLp 2 / 8 + 0
    linarith [gp (p i) (p j) (S R (x i 2)) (S R (x j 2)),mul_nonneg z (sq_nonneg (S R (x i 2)-S R (x j 2))),mul_nonneg (sub_nonneg.2 l) (sub_nonneg.2 (mul_le_one₀ (S1 R (x i 2)) (S0 R (x j 2)) (S1 R _)))]
  have b := sum_le_sum (s:=univ) fun i _=>sum_le_sum (s:=univ) fun j _=>a i j
  --> b : ∑ i, ∑ i_1, (S R ((x i).ofLp 2) * S R ((x i_1).ofLp 2) / 2 * r (x i) (x i_1) + gi (x i) (x i_1) / 2) ≤ ∑ i, ∑ i_1, (1 / 2 * r (x i) (x i_1) + q i + q i_1 + if i = i_1 then 1 / (x i).ofLp 2 / 4 - 2 * q i else 0)
  have c : ∑i,(S R (x i 2)*pot 0 (x i)+(1-S R (x i 2))*(1/32-1/x i 2/4)+(1/x i 2/4-2*q i)+26*q i) ≤ ∑i,(pot 1 (x i)+0.295) := sum_le_sum fun i _=>by
    --> i : Fin 13;  x✝ : i ∈ univ
    --> ⊢ S R ((x i).ofLp 2) * pot 0 (x i) + … + (1 / (x i).ofLp 2 / 4 - 2 * q i) + 26 * q i ≤ pot 1 (x i) + 0.295
    simp only [q,pot]; /-> ⊢ S R ((x i).ofLp 2) * (0 * nu (gi (x i)) + -1 * nu (r (x i))) + … + (1 / (x i).ofLp 2 / 4 - 2 * (S R ((x i).ofLp 2) ^ 2 / (x i).ofLp 2 / 8)) + 26 * (S R ((x i).ofLp 2) ^ 2 / (x i).ofLp 2 / 8) ≤ 1 * nu (gi (x i)) + -1 * nu (r (x i)) + 0.295 -/ linear_combination one2 R (p i)
  simp only [U,GG,Pi.one_apply,one_mul,sum_add_distrib,sum_ite_eq,mem_univ,if_true,sum_const,card_univ,Fintype.card_fin,nsmul_eq_mul,←mul_sum,←sum_div,Nat.cast_ofNat] at b c ⊢
  --> b : ∑ x_1, ∑ x_2, S R ((x x_1).ofLp 2) * S R ((x x_2).ofLp 2) / 2 * r (x x_1) (x x_2) + (∑ i, ∑ i_1, gi (x i) (x i_1)) / 2 ≤ 1 / 2 * ∑ i, ∑ i_1, r (x i) (x i_1) + 13 * ∑ x, q x + 13 * ∑ x, q x + ∑ x_1, (1 / (x x_1).ofLp 2 / 4 - 2 * q x_1)
  --> c : ∑ x_1, S R ((x x_1).ofLp 2) * pot 0 (x x_1) + ∑ x_1, (1 - S R ((x x_1).ofLp 2)) * (1 / 32 - 1 / (x x_1).ofLp 2 / 4) + ∑ x_1, (1 / (x x_1).ofLp 2 / 4 - 2 * q x_1) + 26 * ∑ i, q i ≤ ∑ x_1, pot 1 (x x_1) + 13 * 0.295
  --> ⊢ ∑ x_1, S R ((x x_1).ofLp 2) * pot 0 (x x_1) + ∑ x_1, ∑ x_2, S R ((x x_1).ofLp 2) * S R ((x x_2).ofLp 2) / 2 * r (x x_1) (x x_2) + (13 * ((1.571 / 12) ^ 2 / 2) + ∑ x_1, (1 - S R ((x x_1).ofLp 2)) * (1 / 32 - 1 / (x x_1).ofLp 2 / 4)) ≤ ∑ x_1, pot 1 (x x_1) + 1 / 2 * ∑ i, ∑ i_1, r (x i) (x i_1) - (∑ i, ∑ j, gi (x i) (x j)) / 2 + 3.947
  linarith
lemma aen : ∀ᵐx:X,∀i j,i≠j→x i≠x j := …  -- left out, as it's much like another proof
def Es (P:Particles 13) := P.energy '' {f|P.IsState f}
lemma upper (E) (H:E∈lowerBounds (Es (aboveSurface 1 13 7 nuclei))) : E-9.899∈lowerBounds (Es (molecule 13 7 nuclei)) := by
  rintro _ ⟨f,⟨a,b,P,n⟩,rfl⟩
  --> f : (Fin 13 → Space) → ℝ;  a : ContDiff ℝ (↑⊤) f;  b : HasCompactSupport f
  --> P : (molecule 13 7 nuclei).Allowed f;  n : ∫ (x : Fin 13 → Space), f x ^ 2 = 1
  --> ⊢ E - 9.899 ≤ (molecule 13 7 nuclei).energy f
  have h : Good f := ⟨a,b⟩
  obtain ⟨R⟩ := ramp (L:=6) (by simp)
  --> R : Ramp 6
  have bd : Bd True (pot 1) (E-nuclearRepulsion nuclei+w0) := fun f h P u n=>by
    --> a : ContDiff ℝ (↑⊤) f✝;  b : HasCompactSupport f✝;  P✝ : (molecule 13 7 nuclei).Allowed f✝
    --> n✝ : ∫ (x : Fin 13 → Space), f✝ x ^ 2 = 1;  h✝ : Good f✝;  f : X → ℝ;  P : Pauli 7 f;  u : True → Up f
    --> n : ∫ (x : X), f x ^ 2 = 1  ⊢ E - nuclearRepulsion nuclei + w0 ≤ ∫ (x : X), en (pot 1) 1 f x
    have u := u trivial
    --> u : Up f
    have a := H ⟨f,⟨h.1,h.2,⟨P,u⟩,n⟩,rfl⟩
    --> a : E ≤ (aboveSurface 1 13 7 nuclei).energy f
    have b := integral_mono (esi h u) (h.e (pl 1) 1) fun x=>sub_le_self _ (by unfold GG gi r; /-> x : X  ⊢ 0 ≤ (∑ i, ∑ j, 1 / ‖x i - mir (x j)‖) * f x ^ 2 / 2 -/ positivity)
    --> b : ∫ (x : X), es f x ≤ ∫ (x : X), en (pot 1) 1 f x
    linarith [eS h u n]
  obtain ⟨i,m⟩ := master R (pl 1) (pb le_rfl) bd h P n
  --> i : Integrable (ee R (pot 1) f) volume
  --> m : E - nuclearRepulsion nuclei + w0 ≤ ∫ (x : X), ee R (pot 1) f x
  have k : ∫x,ee R (pot 1) f x ≤ ∫x,(en (pot 0) 1 f x+12.699*f x^2) := integral_mono i ((h.e (pl 0) 1).add (h.i.const_mul _)) fun x=>by
    --> x : X  ⊢ ee R (pot 1) f x ≤ en (pot 0) 1 f x + 12.699 * f x ^ 2
    have a := mul_le_mul_of_nonneg_right (U1 R x) (sq_nonneg (f x))
    --> a : U (pot 1) (fun i => S R ((x i).ofLp 2)) x * f x ^ 2 ≤ (U (pot 0) 1 x + ∑ i, 0.9425) * f x ^ 2
    have b := sum_le_sum (s:=univ) fun i _=>(sum_le_sum fun (I:B) _=>mul_le_of_le_one_left (T0 (ph R f I) i x) (show wt (I i) ≤ 1 by cases I i <;> simp [wt])).trans (ims R h i x)
    --> b : ∑ i, ∑ i_1, wt (i_1 i) * T (ph R f i_1) i x ≤ ∑ i, (T f i x + (1.571 / 6) ^ 2 / 2 * f x ^ 2)
    simp only [ee,en,Pi.one_apply,one_mul,sum_add_distrib,sum_const,card_univ,Fintype.card_fin,nsmul_eq_mul,Nat.cast_ofNat] at a b ⊢
    --> a : U (pot 1) (fun i => S R ((x i).ofLp 2)) x * f x ^ 2 ≤ (U (pot 0) 1 x + 13 * 0.9425) * f x ^ 2
    --> b : ∑ i, ∑ i_1, wt (i_1 i) * T (ph R f i_1) i x ≤ ∑ x_1, T f x_1 x + 13 * ((1.571 / 6) ^ 2 / 2 * f x ^ 2)
    --> ⊢ ∑ i, ∑ I, wt (I i) * T (ph R f I) i x + U (pot 1) (fun i => S R ((x i).ofLp 2)) x * f x ^ 2 ≤ ∑ x_1, T f x_1 x + U (pot 0) 1 x * f x ^ 2 + 12.699 * f x ^ 2
    linarith [sq_nonneg (f x)]
  rw [addc h n (h.e (pl 0) 1)] at k
  --> k : ∫ (x : X), ee R (pot 1) f x ≤ (∫ (x : X), en (pot 0) 1 f x) + 12.699
  linarith [eF h n,wb.1]
lemma lower (E) (H:E∈lowerBounds (Es (molecule 13 7 nuclei))) : E-6.764∈lowerBounds (Es (aboveSurface 1 13 7 nuclei)) := by
  rintro _ ⟨f,⟨a,b,⟨P,u⟩,n⟩,rfl⟩
  --> f : (Fin 13 → Space) → ℝ;  a : ContDiff ℝ (↑⊤) f;  b : HasCompactSupport f
  --> n : ∫ (x : Fin 13 → Space), f x ^ 2 = 1
  --> P : ((molecule 13 7 nuclei).perturb fun x => 1 * imageEnergy nuclei x).Allowed f
  --> u : ∀ (x : Fin 13 → Space), f x ≠ 0 → ∀ (i : Fin 13), x i ∈ {r | 0 < r.ofLp 2}
  --> ⊢ E - 6.764 ≤ (aboveSurface 1 13 7 nuclei).energy f
  have h : Good f := ⟨a,b⟩
  obtain ⟨R⟩ := ramp (L:=12) (by simp)
  --> R : Ramp 12
  have bd : Bd False (pot 0) (E-nuclearRepulsion nuclei) := fun f h P u n=>by
    --> a : ContDiff ℝ (↑⊤) f✝;  b : HasCompactSupport f✝;  n✝ : ∫ (x : Fin 13 → Space), f✝ x ^ 2 = 1
    --> P✝ : ((molecule 13 7 nuclei).perturb fun x => 1 * imageEnergy nuclei x).Allowed f✝
    --> u✝ : ∀ (x : Fin 13 → Space), f✝ x ≠ 0 → ∀ (i : Fin 13), x i ∈ {r | 0 < r.ofLp 2};  h✝ : Good f✝
    --> f : X → ℝ;  P : Pauli 7 f;  u : False → Up f;  n : ∫ (x : X), f x ^ 2 = 1
    --> ⊢ E - nuclearRepulsion nuclei ≤ ∫ (x : X), en (pot 0) 1 f x
    linarith [eF h n,H ⟨f,⟨h.1,h.2,P,n⟩,rfl⟩]
  obtain ⟨i,m⟩ := master R (pl 0) (pb zero_le_one) bd h P n
  --> i : Integrable (ee R (pot 0) f) volume;  m : E - nuclearRepulsion nuclei ≤ ∫ (x : X), ee R (pot 0) f x
  choose G g1 g2 g3 using wall R h u
  --> G : Fin 13 → X → ℝ;  g1 : ∀ (i : Fin 13), Integrable (G i) volume
  --> g2 : ∀ (i : Fin 13), 0 ≤ ∫ (x : X), G i x
  --> g3 : ∀ (i : Fin 13) (x : X), ∑ I, wt (I i) * T (ph R f I) i x + G i x ≤ T f i x + ((1.571 / 12) ^ 2 / 2 + (1 - S R ((x i).ofLp 2)) * (1 / 32 - 1 / (x i).ofLp 2 / 4)) * f x ^ 2
  have j := integrable_finset_sum univ fun i _=>g1 i
  --> j : Integrable (fun a => ∑ i, G i a) volume
  have k : ∫x,(ee R (pot 0) f x+∑i,G i x) ≤ ∫x,(es f x+3.947*f x^2) := integral_mono_ae (i.add j) ((esi h u).add (h.i.const_mul _)) (aen.mono fun x ne=>by
    --> x : X;  ne : ∀ (i j : Fin 13), i ≠ j → x i ≠ x j
    --> ⊢ (fun x => ee R (pot 0) f x + ∑ i, G i x) x ≤ (fun x => es f x + 3.947 * f x ^ 2) x
    have b := sum_le_sum (s:=univ) fun i _=>g3 i x
    --> b : ∑ i, (∑ I, wt (I i) * T (ph R f I) i x + G i x) ≤ ∑ i, (T f i x + ((1.571 / 12) ^ 2 / 2 + (1 - S R ((x i).ofLp 2)) * (1 / 32 - 1 / (x i).ofLp 2 / 4)) * f x ^ 2)
    rw [sum_add_distrib,sum_add_distrib,←sum_mul] at b
    --> b : ∑ x_1, ∑ I, wt (I x_1) * T (ph R f I) x_1 x + ∑ x_1, G x_1 x ≤ ∑ x_1, T f x_1 x + (∑ i, …) * f x ^ 2
    simp only [ee,es,en,Pi.one_apply,one_mul]
    --> ⊢ ∑ i, ∑ I, wt (I i) * T (ph R f I) i x + U (pot 0) (fun i => S R ((x i).ofLp 2)) x * f x ^ 2 + ∑ i, G i x ≤ ∑ x_1, T f x_1 x + U (pot 1) 1 x * f x ^ 2 - GG x * f x ^ 2 / 2 + 3.947 * f x ^ 2
    by_cases z:f x=0
    --> z : f x = 0
    · rw [z] at b ⊢; /-> b : … ≤ ∑ x_1, T f x_1 x + … * 0 ^ 2  ⊢ … + … * 0 ^ 2 + ∑ i, G i x ≤ ∑ x_1, T f x_1 x + U (pot 1) 1 x * 0 ^ 2 - GG x * 0 ^ 2 / 2 + 3.947 * 0 ^ 2 -/ linarith
    --> z : ¬f x = 0
    linarith [mul_le_mul_of_nonneg_right (U2 R x (u x z) ne) (sq_nonneg (f x))])
  rw [addc h n (esi h u),integral_add i j,integral_finset_sum _ fun i _=>g1 i] at k
  --> k : (∫ (a : X), ee R (pot 0) f a) + ∑ i, ∫ (a : X), G i a ∂volume ≤ (∫ (x : X), es f x) + 3.947
  linarith [eS h u n,wb.2,sum_nonneg (s:=univ) fun i _=>g2 i]
lemma infs {P Q:Set ℝ} {a b:ℝ} (p:0 ≤ a) (h:∀E∈lowerBounds P,E-a∈lowerBounds Q) (g:∀E∈lowerBounds Q,E-b∈lowerBounds P) : sInf P-a ≤ sInf Q := by
  by_cases d:BddBelow P
  · rcases Q.eq_empty_or_nonempty with rfl|n
    · have : P=∅ := Set.eq_empty_of_forall_notMem fun x hx=>by linarith [g (x+b+1) (by simp) hx]
      simp [this,p]
    exact le_csInf n (h _ fun x hx=>csInf_le d hx)
  rw [Real.sInf_of_not_bddBelow d,Real.sInf_of_not_bddBelow (s:=Q) fun ⟨E,e⟩=>d ⟨_,g E e⟩]; linarith
theorem main : Facts → Claim (-6.764) ∧ ¬Claim (9.8991) := by
  intro _
  --> a✝ : Facts
  have a := infs (by norm_num) upper lower
  --> a : sInf (Es (aboveSurface 1 13 7 nuclei)) - 9.899 ≤ sInf (Es (molecule 13 7 nuclei))
  have b := infs (by norm_num) lower upper
  --> b : sInf (Es (molecule 13 7 nuclei)) - 6.764 ≤ sInf (Es (aboveSurface 1 13 7 nuclei))
  unfold Es at a b; unfold Claim quantity Particles.groundEnergy
  --> a : sInf ((aboveSurface 1 13 7 nuclei).energy '' {f | (aboveSurface 1 13 7 nuclei).IsState f}) - 9.899 ≤ sInf ((molecule 13 7 nuclei).energy '' {f | (molecule 13 7 nuclei).IsState f})
  --> b : sInf ((molecule 13 7 nuclei).energy '' {f | (molecule 13 7 nuclei).IsState f}) - 6.764 ≤ sInf ((aboveSurface 1 13 7 nuclei).energy '' {f | (aboveSurface 1 13 7 nuclei).IsState f})
  --> ⊢ -6.764 ≤ sInf ((aboveSurface 1 13 7 nuclei).energy '' {ψ | (aboveSurface 1 13 7 nuclei).IsState ψ}) - sInf ((molecule 13 7 nuclei).energy '' {ψ | (molecule 13 7 nuclei).IsState ψ}) ∧ ¬9.8991 ≤ sInf ((aboveSurface 1 13 7 nuclei).energy '' {ψ | (aboveSurface 1 13 7 nuclei).IsState ψ}) - sInf ((molecule 13 7 nuclei).energy '' {ψ | (molecule 13 7 nuclei).IsState ψ})
  constructor <;> linarith
```
